# A small distortion of Be₃LiH₂⁺: bounds proved in Lean

## Problem

I want rigorous lower and upper bounds on the change in the ground-state energy of the cluster Be₃LiH₂⁺ when H5 alone moves by (0.01, -0.01, 0.01) bohr, in hartree. The number after an element's symbol is that nucleus's place in the list, counted from 1. The Hamiltonian is the nonrelativistic Coulomb one, with fixed point nuclei, and each energy includes their repulsion. The Lean file below gives their positions in bohr. Each energy is the infimum over states of every spin.

## Result

The exact value is between -0.0857231 and 0.0747366.

## The claim in Lean 4

```lean
import Mathlib

open MeasureTheory

abbrev Space := EuclideanSpace ℝ (Fin 3)

/-- `N` quantum particles: their masses, their potential energy, and a condition on their wave function. -/
structure Particles (N : ℕ) where
  mass : Fin N → ℝ
  potential : (Fin N → Space) → ℝ
  Allowed : ((Fin N → Space) → ℝ) → Prop

def Particles.IsState {N : ℕ} (S : Particles N) (ψ : (Fin N → Space) → ℝ) : Prop :=
  ContDiff ℝ (⊤ : ℕ∞) ψ ∧ HasCompactSupport ψ ∧ S.Allowed ψ ∧ ∫ x, ψ x ^ 2 = 1

noncomputable def kinetic {N : ℕ} (mass : Fin N → ℝ) (ψ : (Fin N → Space) → ℝ)
    (x : Fin N → Space) : ℝ :=
  ∑ i, ∑ k, fderiv ℝ ψ x (Pi.single i (EuclideanSpace.single k 1)) ^ 2 / (2 * mass i)

noncomputable def Particles.energy {N : ℕ} (S : Particles N) (ψ : (Fin N → Space) → ℝ) : ℝ :=
  ∫ x, (kinetic S.mass ψ x + S.potential x * ψ x ^ 2)

noncomputable def Particles.groundEnergy {N : ℕ} (S : Particles N) : ℝ :=
  sInf (S.energy '' {ψ | S.IsState ψ})

/-- The Pauli principle for electrons, of which the first `up` have spin up and the rest spin down. -/
def Pauli {N : ℕ} (up : ℕ) (ψ : (Fin N → Space) → ℝ) : Prop :=
  ∀ i j : Fin N, i ≠ j → (i.val < up ↔ j.val < up) → ∀ x, ψ (x ∘ Equiv.swap i j) = -ψ x

/-- The Coulomb energy of electrons at `x`, among nuclei given as (charge, position). -/
noncomputable def coulomb {N : ℕ} (nuclei : List (ℝ × Space)) (x : Fin N → Space) : ℝ :=
  ∑ i, ((∑ j ∈ Finset.Iio i, 1 / ‖x i - x j‖) - (nuclei.map fun n => n.1 / ‖x i - n.2‖).sum)

/-- The Coulomb repulsion of the nuclei, with each pair counted once. -/
noncomputable def nuclearRepulsion : List (ℝ × Space) → ℝ
  | [] => 0
  | n :: rest => (rest.map fun m => n.1 * m.1 / ‖n.2 - m.2‖).sum + nuclearRepulsion rest

/-- `N` electrons, `up` of them with spin up, among fixed nuclei. -/
noncomputable def molecule (N up : ℕ) (nuclei : List (ℝ × Space)) : Particles N where
  mass _ := 1
  potential x := coulomb nuclei x + nuclearRepulsion nuclei
  Allowed := Pauli up

/-- The same particles, with a further condition on their wave function. -/
def Particles.restrict {N : ℕ} (S : Particles N) (P : ((Fin N → Space) → ℝ) → Prop) : Particles N :=
  { S with Allowed := fun ψ => S.Allowed ψ ∧ P ψ }

/-- The same particles, with `V` added to their potential energy. -/
def Particles.perturb {N : ℕ} (S : Particles N) (V : (Fin N → Space) → ℝ) : Particles N :=
  { S with potential := fun x => S.potential x + V x }

/-- The energy levels, by the min-max principle. They are counted from 0, with multiplicity. -/
noncomputable def Particles.level {N : ℕ} (S : Particles N) (k : ℕ) : ℝ :=
  sInf {E | ∃ ψ : Fin (k + 1) → (Fin N → Space) → ℝ, ∀ c : Fin (k + 1) → ℝ, ∑ a, c a ^ 2 = 1 →
    S.IsState (∑ a, c a • ψ a) ∧ S.energy (∑ a, c a • ψ a) ≤ E}

noncomputable def mean {N : ℕ} (f ψ : (Fin N → Space) → ℝ) : ℝ :=
  ∫ x, f x * ψ x ^ 2

/-- The value of `A` in the ground state, or its least value if there are several: the lower limit of
`A ψ` as the energy of `ψ` tends to the lowest. -/
noncomputable def Particles.groundValue {N : ℕ} (S : Particles N) (A : ((Fin N → Space) → ℝ) → ℝ) : ℝ :=
  sSup {a | ∃ ε > 0, ∀ ψ, S.IsState ψ → S.energy ψ ≤ S.groundEnergy + ε → a ≤ A ψ}

noncomputable def moved : List (ℝ × Space) :=
  [(4, !₂[-6.248, 0.031, 0]), (4, !₂[3.669, -0.021, 0]), (4, !₂[-0.548, -0.095, 0]),
   (3, !₂[8.275, 0.085, 0]), (1, !₂[-8.711, 0.173, 0.01]), (1, !₂[-3.599, -0.096, 0])]

noncomputable def nuclei : List (ℝ × Space) :=
  [(4, !₂[-6.248, 0.031, 0]), (4, !₂[3.669, -0.021, 0]), (4, !₂[-0.548, -0.095, 0]),
   (3, !₂[8.275, 0.085, 0]), (1, !₂[-8.721, 0.183, 0]), (1, !₂[-3.599, -0.096, 0])]

noncomputable def quantity : ℝ :=
  (molecule 16 8 moved).groundEnergy
    - (molecule 16 8 nuclei).groundEnergy

def Claim (bound : ℝ) : Prop :=
  bound ≤ quantity
```

## Numerical facts

These assertions were checked in ball arithmetic. The proof assumes them, as the proposition `Facts` about exact real numbers, with their definitions in the namespace `Numerics`. A body of `...` stands for an array in the certificate.

```python
bits = 64
def nb(z: Nat, f: Nat) -> Nat: ...
def par(z: Nat, f: Nat, b: Nat, j: Nat) -> Real: ...
def mx(z: Nat) -> Nat: ...
def KK(s: Nat) -> Real: ...
def SS(s: Nat) -> Real: ...
def mu(z: Nat) -> Real: ...
def nn() -> Nat: ...
def root(z: Nat) -> Nat: ...
def side(i: Nat) -> Nat: ...
def jump(i: Nat) -> Nat: ...
def axis(i: Nat) -> Nat: ...
def cen(k: Nat, i: Nat) -> Real: ...
def wid(k: Nat, i: Nat) -> Real: ...
def sh(k: Nat, m: Nat) -> Nat:
    return 0 if m==k+1 else k+1 if m==k+4 else ((2 if m==7 else 3 if m==8 else 9) if k==0 else (1 if m==7 else 3 if m==9 else 9) if k==1 else (1 if m==8 else 2 if m==9 else 9))
def cf(C: Real, m: Nat) -> Real:
    return abs(C) if m==10 else C
def cn(C: Real, m: Nat) -> Real:
    return C if m==0 else 0
def mr(A: Real, B: Real, C: Real, D: Real, E: Real, F: Real, G: Real, H: Real) -> Real:
    return B*G+C*(F+G)+(A+B+C)*H+D*(E+F+G+H)
def zz(a: Nat) -> Real:
    return real(4) if a<3 else real(3) if a==3 else real(1)
@table(2,8,3)
def nx(z: Nat, a: Nat, k: Nat) -> Real:
    return ((-6.248 if k==0 else 0.031 if k==1 else 0) if a==0 else (3.669 if k==0 else -0.021 if k==1 else 0) if a==1 else (-0.548 if k==0 else -0.095 if k==1 else 0) if a==2 else (8.275 if k==0 else 0.085 if k==1 else 0) if a==3 else ((-8.721 if k==0 else 0.183 if k==1 else 0) if z==0 else (-8.711 if k==0 else 0.173 if k==1 else 0.01)) if a==4 else (-3.599 if k==0 else -0.096 if k==1 else 0) if a==5 else ((-8.711 if k==0 else 0.173 if k==1 else 0.01) if z==0 else (-8.721 if k==0 else 0.183 if k==1 else 0)) if a==6 else ((-8.711 if k==0 else 0.173 if k==1 else -0.01) if z==0 else (-8.721 if k==0 else 0.183 if k==1 else 0)))
def ovl(P: Real, Q: Real) -> Real:
    return sqrt(pi/(P+Q))**3
@table(2,7,100)
def al(z: Nat, s: Nat, b: Nat) -> Real:
    return par(z,s+2,b,3)*SS(s)/(par(z,s+2,b,3)+SS(s))
@table(2,7,100)
def co(z: Nat, s: Nat, b: Nat) -> Real:
    return KK(s)/ovl(SS(s),SS(s))*(par(z,s+2,b,4)*ovl(par(z,s+2,b,3),SS(s)))
def ex(z: Nat, f: Nat, b: Nat) -> Real:
    return par(z,f,b,3) if f<2 else al(z,f-2,b)
def cap(S: Real) -> Real:
    return 1/sqrt(max(S,0.0000000001))
def ga0(A: Real, S: Real, N: Real) -> Real:
    return exp(-A*S) if A*N<=1 else 0
def gar(A: Real, S: Real, N: Real, L: Real, G: Real) -> Real:
    return G*(A*N)**3*2/9 if A*N<=1 else exp(-A*max(S-L,0))
def ca(S: Real, N: Real, L: Real, j: Nat) -> Real:
    return (1/sqrt(S) if j==0 else -(1/(2*sqrt(S)**3)) if j==1 else 3/(8*sqrt(S)**5) if j==2 else N**3/(2*sqrt(S)**7)) if (4*N<=S and 0.0000000001<=S-L) else ((cap(S-L)+cap(S+N))/2 if j==0 else 0 if j==1 else 0 if j==2 else (cap(S-L)-cap(S+N))/2)
def cell(z: Nat, i: Nat) -> Real:
    @table(3)
    def h(k: Nat) -> Real:
        return wid(k,i)
    nq = h(0)*h(0)+h(1)*h(1)+h(2)*h(2)
    @table(nb(z,0),3)
    def y0(b: Nat, k: Nat) -> Real:
        return cen(k,i)-par(z,0,b,k)
    @table(nb(z,0),7)
    def S0(b: Nat, m: Nat) -> Real:
        return (y0(b,0)*y0(b,0)+y0(b,1)*y0(b,1)+y0(b,2)*y0(b,2) if m==0 else 2*y0(b,0)*h(0) if m==1 else 2*y0(b,1)*h(1) if m==2 else 2*y0(b,2)*h(2) if m==3 else h(0)*h(0) if m==4 else h(1)*h(1) if m==5 else h(2)*h(2) if m==6 else 0)
    @table(nb(z,0))
    def N0(b: Nat) -> Real:
        return (abs(S0(b,1))+abs(S0(b,2))+abs(S0(b,3)))
    @table(nb(z,0))
    def A0(b: Nat) -> Real:
        return ga0(ex(z,0,b),S0(b,0),N0(b)+nq)
    @table(nb(z,0))
    def B0(b: Nat) -> Real:
        return -ex(z,0,b)*A0(b)
    @table(nb(z,0))
    def C0(b: Nat) -> Real:
        return -ex(z,0,b)*B0(b)/2
    @table(nb(z,0),11)
    def E0(b: Nat, m: Nat) -> Real:
        return (A0(b) if m==0 else B0(b)*S0(b,1) if m==1 else B0(b)*S0(b,2) if m==2 else B0(b)*S0(b,3) if m==3 else B0(b)*S0(b,4)+C0(b)*S0(b,1)*S0(b,1) if m==4 else B0(b)*S0(b,5)+C0(b)*S0(b,2)*S0(b,2) if m==5 else B0(b)*S0(b,6)+C0(b)*S0(b,3)*S0(b,3) if m==6 else 2*C0(b)*S0(b,1)*S0(b,2) if m==7 else 2*C0(b)*S0(b,1)*S0(b,3) if m==8 else 2*C0(b)*S0(b,2)*S0(b,3) if m==9 else gar(ex(z,0,b),S0(b,0),N0(b)+nq,N0(b),A0(b))+abs(C0(b))*((2*N0(b)+nq)*nq))
    @table(nb(z,1),3)
    def y1(b: Nat, k: Nat) -> Real:
        return cen(k,i)-par(z,1,b,k)
    @table(nb(z,1),7)
    def S1(b: Nat, m: Nat) -> Real:
        return (y1(b,0)*y1(b,0)+y1(b,1)*y1(b,1)+y1(b,2)*y1(b,2) if m==0 else 2*y1(b,0)*h(0) if m==1 else 2*y1(b,1)*h(1) if m==2 else 2*y1(b,2)*h(2) if m==3 else h(0)*h(0) if m==4 else h(1)*h(1) if m==5 else h(2)*h(2) if m==6 else 0)
    @table(nb(z,1))
    def N1(b: Nat) -> Real:
        return (abs(S1(b,1))+abs(S1(b,2))+abs(S1(b,3)))
    @table(nb(z,1))
    def A1(b: Nat) -> Real:
        return ga0(ex(z,1,b),S1(b,0),N1(b)+nq)
    @table(nb(z,1))
    def B1(b: Nat) -> Real:
        return -ex(z,1,b)*A1(b)
    @table(nb(z,1))
    def C1(b: Nat) -> Real:
        return -ex(z,1,b)*B1(b)/2
    @table(nb(z,1),11)
    def E1(b: Nat, m: Nat) -> Real:
        return (A1(b) if m==0 else B1(b)*S1(b,1) if m==1 else B1(b)*S1(b,2) if m==2 else B1(b)*S1(b,3) if m==3 else B1(b)*S1(b,4)+C1(b)*S1(b,1)*S1(b,1) if m==4 else B1(b)*S1(b,5)+C1(b)*S1(b,2)*S1(b,2) if m==5 else B1(b)*S1(b,6)+C1(b)*S1(b,3)*S1(b,3) if m==6 else 2*C1(b)*S1(b,1)*S1(b,2) if m==7 else 2*C1(b)*S1(b,1)*S1(b,3) if m==8 else 2*C1(b)*S1(b,2)*S1(b,3) if m==9 else gar(ex(z,1,b),S1(b,0),N1(b)+nq,N1(b),A1(b))+abs(C1(b))*((2*N1(b)+nq)*nq))
    @table(4,mx(z),3)
    def y2(s: Nat, b: Nat, k: Nat) -> Real:
        return cen(k,i)-par(z,s+2,b,k)
    @table(4,mx(z),7)
    def S2(s: Nat, b: Nat, m: Nat) -> Real:
        return (y2(s,b,0)*y2(s,b,0)+y2(s,b,1)*y2(s,b,1)+y2(s,b,2)*y2(s,b,2) if m==0 else 2*y2(s,b,0)*h(0) if m==1 else 2*y2(s,b,1)*h(1) if m==2 else 2*y2(s,b,2)*h(2) if m==3 else h(0)*h(0) if m==4 else h(1)*h(1) if m==5 else h(2)*h(2) if m==6 else 0)
    @table(4,mx(z))
    def N2(s: Nat, b: Nat) -> Real:
        return (abs(S2(s,b,1))+abs(S2(s,b,2))+abs(S2(s,b,3)))
    @table(4,mx(z))
    def A2(s: Nat, b: Nat) -> Real:
        return ga0(ex(z,s+2,b),S2(s,b,0),N2(s,b)+nq)
    @table(4,mx(z))
    def B2(s: Nat, b: Nat) -> Real:
        return -ex(z,s+2,b)*A2(s,b)
    @table(4,mx(z))
    def C2(s: Nat, b: Nat) -> Real:
        return -ex(z,s+2,b)*B2(s,b)/2
    def E2(s: Nat, b: Nat, m: Nat) -> Real:
        return (A2(s,b) if m==0 else B2(s,b)*S2(s,b,1) if m==1 else B2(s,b)*S2(s,b,2) if m==2 else B2(s,b)*S2(s,b,3) if m==3 else B2(s,b)*S2(s,b,4)+C2(s,b)*S2(s,b,1)*S2(s,b,1) if m==4 else B2(s,b)*S2(s,b,5)+C2(s,b)*S2(s,b,2)*S2(s,b,2) if m==5 else B2(s,b)*S2(s,b,6)+C2(s,b)*S2(s,b,3)*S2(s,b,3) if m==6 else 2*C2(s,b)*S2(s,b,1)*S2(s,b,2) if m==7 else 2*C2(s,b)*S2(s,b,1)*S2(s,b,3) if m==8 else 2*C2(s,b)*S2(s,b,2)*S2(s,b,3) if m==9 else gar(ex(z,s+2,b),S2(s,b,0),N2(s,b)+nq,N2(s,b),A2(s,b))+abs(C2(s,b))*((2*N2(s,b)+nq)*nq))
    @table(11)
    def X(m: Nat) -> Real:
        return sum(cf(par(z,0,b,4),m)*E0(b,m) for b in range(nb(z,0)))
    @table(nb(z,0))
    def q0(b: Nat) -> Real:
        return -2*par(z,0,b,3)*par(z,0,b,4)
    @table(nb(z,0),3)
    def a0(b: Nat, k: Nat) -> Real:
        return q0(b)*y0(b,k)
    @table(nb(z,0),3)
    def b0(b: Nat, k: Nat) -> Real:
        return q0(b)*h(k)
    @table(3,11)
    def D(k: Nat, m: Nat) -> Real:
        return sum((((abs(E0(b,4))+abs(E0(b,5))+abs(E0(b,6))+abs(E0(b,7))+abs(E0(b,8))+abs(E0(b,9)))+E0(b,10))*abs(b0(b,k))+abs(a0(b,k))*E0(b,10) if m==10 else a0(b,k)*E0(b,m) if sh(k,m)==9 else a0(b,k)*E0(b,m)+b0(b,k)*E0(b,sh(k,m))) for b in range(nb(z,0)))
    @table(nb(z,1),3)
    def a1(b: Nat, k: Nat) -> Real:
        return par(z,1,b,k+5)+par(z,1,b,4)*y1(b,k)
    @table(nb(z,1),3)
    def b1(b: Nat, k: Nat) -> Real:
        return par(z,1,b,4)*h(k)
    @table(nb(z,1),3,11)
    def g(b: Nat, k: Nat, m: Nat) -> Real:
        return (((abs(E1(b,4))+abs(E1(b,5))+abs(E1(b,6))+abs(E1(b,7))+abs(E1(b,8))+abs(E1(b,9)))+E1(b,10))*abs(b1(b,k))+abs(a1(b,k))*E1(b,10) if m==10 else a1(b,k)*E1(b,m) if sh(k,m)==9 else a1(b,k)*E1(b,m)+b1(b,k)*E1(b,sh(k,m)))
    @table(3,11)
    def G(k: Nat, m: Nat) -> Real:
        return sum(g(b,k,m) for b in range(nb(z,1)))
    @table(nb(z,1),3)
    def a2(b: Nat, k: Nat) -> Real:
        return -2*par(z,1,b,3)*y1(b,k)
    @table(nb(z,1),3)
    def b2(b: Nat, k: Nat) -> Real:
        return -2*par(z,1,b,3)*h(k)
    @table(11)
    def e0(m: Nat) -> Real:
        return sum(cf(par(z,1,b,4),m)*E1(b,m) for b in range(nb(z,1)))
    @table(3,11)
    def e(k: Nat, m: Nat) -> Real:
        return e0(m)+sum((((abs(g(b,k,4))+abs(g(b,k,5))+abs(g(b,k,6))+abs(g(b,k,7))+abs(g(b,k,8))+abs(g(b,k,9)))+g(b,k,10))*abs(b2(b,k))+abs(a2(b,k))*g(b,k,10) if m==10 else a2(b,k)*g(b,k,m) if sh(k,m)==9 else a2(b,k)*g(b,k,m)+b2(b,k)*g(b,k,sh(k,m))) for b in range(nb(z,1)))
    @table(7,11)
    def F(s: Nat, m: Nat) -> Real:
        return sum(cf(co(z,s,b),m)*E2(s,b,m) for b in range(nb(z,s+2)))
    @table(7)
    def la(s: Nat) -> Real:
        return max(-1,min(1,F(s,0)*X(0)/(KK(s)*X(0)**2+1e-14)))
    @table(8,3)
    def y3(a: Nat, k: Nat) -> Real:
        return cen(k,i)-nx(z,a,k)
    @table(8,11)
    def S3(a: Nat, m: Nat) -> Real:
        return (y3(a,0)*y3(a,0)+y3(a,1)*y3(a,1)+y3(a,2)*y3(a,2) if m==0 else 2*y3(a,0)*h(0) if m==1 else 2*y3(a,1)*h(1) if m==2 else 2*y3(a,2)*h(2) if m==3 else h(0)*h(0) if m==4 else h(1)*h(1) if m==5 else h(2)*h(2) if m==6 else 0)
    @table(8)
    def N3(a: Nat) -> Real:
        return (abs(S3(a,1))+abs(S3(a,2))+abs(S3(a,3)))
    @table(6,4)
    def A3(a: Nat, j: Nat) -> Real:
        return ca(S3(a,0),N3(a)+nq,N3(a),j)
    @table(6,11)
    def U(a: Nat, m: Nat) -> Real:
        return (A3(a,0) if m==0 else A3(a,1)*S3(a,1) if m==1 else A3(a,1)*S3(a,2) if m==2 else A3(a,1)*S3(a,3) if m==3 else A3(a,1)*S3(a,4)+A3(a,2)*S3(a,1)*S3(a,1) if m==4 else A3(a,1)*S3(a,5)+A3(a,2)*S3(a,2)*S3(a,2) if m==5 else A3(a,1)*S3(a,6)+A3(a,2)*S3(a,3)*S3(a,3) if m==6 else 2*A3(a,2)*S3(a,1)*S3(a,2) if m==7 else 2*A3(a,2)*S3(a,1)*S3(a,3) if m==8 else 2*A3(a,2)*S3(a,2)*S3(a,3) if m==9 else A3(a,3)+abs(A3(a,2))*((2*N3(a)+nq)*nq))
    @table(11)
    def V(m: Nat) -> Real:
        return sum(cf(zz(a),m)*U(a,m) for a in range(6))+cn(sum(KK(s)*la(s)**2 for s in range(7)),m)
    @table(11)
    def T(m: Nat) -> Real:
        return (X(0)*V(0) if m==0 else X(0)*V(1)+X(1)*V(0) if m==1 else X(0)*V(2)+X(2)*V(0) if m==2 else X(0)*V(3)+X(3)*V(0) if m==3 else X(0)*V(4)+X(4)*V(0)+X(1)*V(1) if m==4 else X(0)*V(5)+X(5)*V(0)+X(2)*V(2) if m==5 else X(0)*V(6)+X(6)*V(0)+X(3)*V(3) if m==6 else X(0)*V(7)+X(7)*V(0)+X(1)*V(2)+X(2)*V(1) if m==7 else X(0)*V(8)+X(8)*V(0)+X(1)*V(3)+X(3)*V(1) if m==8 else X(0)*V(9)+X(9)*V(0)+X(2)*V(3)+X(3)*V(2) if m==9 else mr(abs(X(0)),(abs(X(1))+abs(X(2))+abs(X(3))),(abs(X(4))+abs(X(5))+abs(X(6))+abs(X(7))+abs(X(8))+abs(X(9))),X(10),abs(V(0)),(abs(V(1))+abs(V(2))+abs(V(3))),(abs(V(4))+abs(V(5))+abs(V(6))+abs(V(7))+abs(V(8))+abs(V(9))),V(10)))+cf(-2,m)*sum(cf(la(s),m)*F(s,m) for s in range(7))+cf(-0.5,m)*sum(e(k,m) for k in range(3))
    @table(3,11)
    def DG(k: Nat, m: Nat) -> Real:
        return cf(0.5,m)*(D(k,m)+G(k,m))
    @table(11)
    def U2(m: Nat) -> Real:
        return (U(4,0)*U(4,0) if m==0 else U(4,0)*U(4,1)+U(4,1)*U(4,0) if m==1 else U(4,0)*U(4,2)+U(4,2)*U(4,0) if m==2 else U(4,0)*U(4,3)+U(4,3)*U(4,0) if m==3 else U(4,0)*U(4,4)+U(4,4)*U(4,0)+U(4,1)*U(4,1) if m==4 else U(4,0)*U(4,5)+U(4,5)*U(4,0)+U(4,2)*U(4,2) if m==5 else U(4,0)*U(4,6)+U(4,6)*U(4,0)+U(4,3)*U(4,3) if m==6 else U(4,0)*U(4,7)+U(4,7)*U(4,0)+U(4,1)*U(4,2)+U(4,2)*U(4,1) if m==7 else U(4,0)*U(4,8)+U(4,8)*U(4,0)+U(4,1)*U(4,3)+U(4,3)*U(4,1) if m==8 else U(4,0)*U(4,9)+U(4,9)*U(4,0)+U(4,2)*U(4,3)+U(4,3)*U(4,2) if m==9 else mr(abs(U(4,0)),(abs(U(4,1))+abs(U(4,2))+abs(U(4,3))),(abs(U(4,4))+abs(U(4,5))+abs(U(4,6))+abs(U(4,7))+abs(U(4,8))+abs(U(4,9))),U(4,10),abs(U(4,0)),(abs(U(4,1))+abs(U(4,2))+abs(U(4,3))),(abs(U(4,4))+abs(U(4,5))+abs(U(4,6))+abs(U(4,7))+abs(U(4,8))+abs(U(4,9))),U(4,10)))
    @table(2)
    def ka(q: Nat) -> Real:
        return 1/sqrt(max(0.02,1+U2(0)*(S3(q+6,0)-S3(4,0))))
    @table(11)
    def L(m: Nat) -> Real:
        return sum(cf(ka(q)**3/4,m)*(S3(q+6,m)+cf(-1,m)*S3(4,m)) for q in range(2))
    @table(11)
    def W(m: Nat) -> Real:
        return (U2(0)*L(0) if m==0 else U2(0)*L(1)+U2(1)*L(0) if m==1 else U2(0)*L(2)+U2(2)*L(0) if m==2 else U2(0)*L(3)+U2(3)*L(0) if m==3 else U2(0)*L(4)+U2(4)*L(0)+U2(1)*L(1) if m==4 else U2(0)*L(5)+U2(5)*L(0)+U2(2)*L(2) if m==5 else U2(0)*L(6)+U2(6)*L(0)+U2(3)*L(3) if m==6 else U2(0)*L(7)+U2(7)*L(0)+U2(1)*L(2)+U2(2)*L(1) if m==7 else U2(0)*L(8)+U2(8)*L(0)+U2(1)*L(3)+U2(3)*L(1) if m==8 else U2(0)*L(9)+U2(9)*L(0)+U2(2)*L(3)+U2(3)*L(2) if m==9 else mr(abs(U2(0)),(abs(U2(1))+abs(U2(2))+abs(U2(3))),(abs(U2(4))+abs(U2(5))+abs(U2(6))+abs(U2(7))+abs(U2(8))+abs(U2(9))),U2(10),abs(L(0)),(abs(L(1))+abs(L(2))+abs(L(3))),(abs(L(4))+abs(L(5))+abs(L(6))+abs(L(7))+abs(L(8))+abs(L(9))),L(10)))+cn(sum((2-3*ka(q)+ka(q)**3)/4 for q in range(2)),m)
    @table(11)
    def R(m: Nat) -> Real:
        return (U(4,0)*W(0) if m==0 else U(4,0)*W(1)+U(4,1)*W(0) if m==1 else U(4,0)*W(2)+U(4,2)*W(0) if m==2 else U(4,0)*W(3)+U(4,3)*W(0) if m==3 else U(4,0)*W(4)+U(4,4)*W(0)+U(4,1)*W(1) if m==4 else U(4,0)*W(5)+U(4,5)*W(0)+U(4,2)*W(2) if m==5 else U(4,0)*W(6)+U(4,6)*W(0)+U(4,3)*W(3) if m==6 else U(4,0)*W(7)+U(4,7)*W(0)+U(4,1)*W(2)+U(4,2)*W(1) if m==7 else U(4,0)*W(8)+U(4,8)*W(0)+U(4,1)*W(3)+U(4,3)*W(1) if m==8 else U(4,0)*W(9)+U(4,9)*W(0)+U(4,2)*W(3)+U(4,3)*W(2) if m==9 else mr(abs(U(4,0)),(abs(U(4,1))+abs(U(4,2))+abs(U(4,3))),(abs(U(4,4))+abs(U(4,5))+abs(U(4,6))+abs(U(4,7))+abs(U(4,8))+abs( … (2424 more characters)
    @table(11)
    def Xn(m: Nat) -> Real:
        return cf(-1,m)*X(m)
    return max(R(0)+(abs(R(1))+abs(R(2))+abs(R(3)))+(max(R(4),0)+max(R(5),0)+max(R(6),0)+abs(R(7))+abs(R(8))+abs(R(9)))+R(10)-mu(z),min(0.0000000001-(S3(4,0)-N3(4)),Xn(0)+(abs(Xn(1))+abs(Xn(2))+abs(Xn(3)))+(max(Xn(4),0)+max(Xn(5),0)+max(Xn(6),0)+abs(Xn(7))+abs(Xn(8))+abs(Xn(9)))+Xn(10)+0.1))
def DD(z: Nat, s: Nat) -> Real:
    return KK(s)/ovl(SS(s),SS(s))*sum(sum(par(z,s+2,b,4)*par(z,s+2,c,4)*(ovl(par(z,s+2,b,3),par(z,s+2,c,3))*exp(-(par(z,s+2,b,3)*par(z,s+2,c,3)/(par(z,s+2,b,3)+par(z,s+2,c,3)))*((par(z,s+2,c,0)-par(z,s+2,b,0))**2+(par(z,s+2,c,1)-par(z,s+2,b,1))**2+(par(z,s+2,c,2)-par(z,s+2,b,2))**2))) for c in range(nb(z,s+2))) for b in range(nb(z,s+2)))
def di(z: Nat, a: Nat, b: Nat) -> Real:
    return sqrt((nx(z,a,0)-nx(z,b,0))**2+(nx(z,a,1)-nx(z,b,1))**2+(nx(z,a,2)-nx(z,b,2))**2)
def tot(z: Nat) -> Real:
    return 16*mu(z)+sum(DD(z,s) for s in range(7))+sum(0 if a==4 else zz(a)/di(z,a,6)-zz(a)/di(z,a,4) for a in range(6))
def kid(i: Nat, j: Nat) -> Nat:
    return i+1+j*jump(i)
@table(7)
def sx(s: Nat) -> Real:
    return SS(s)*SS(s)/(SS(s)+SS(s))
assert all(0<=KK(s) and KK(s)<=10 and 0<SS(s) and 0.007<=sx(s) for s in range(7))
assert all((real(j)+1)/10000*sum(KK(s)*exp(-sx(s)*(j/10000)**2) for s in range(7))<=1 for j in range(2000000))
assert all(0<par(z,s+2,b,3) and b<mx(z) for z in range(2) for s in range(7) for b in range(nb(z,s+2)))
assert all(nb(z,f)<=1000 and all(0.0001<=par(z,f,b,3) and abs(par(z,f,b,4))<=10000000 and all(abs(par(z,f,b,k))<=1000 and abs(par(z,f,b,k+5))<=10000000 for k in range(3)) for b in range(nb(z,f))) for z in range(2) for f in range(2))
assert all(0.000001<=mu(z) and root(z)<nn() and side(root(z))==z and all(cen(k,root(z))==0 and wid(k,root(z))==4194304 for k in range(3)) for z in range(2))
assert show(tot(0))<0.0747366 and show(tot(1))<0.0857231
assert all((cell(side(i),i)<0) if axis(i)>2 else all(kid(i,j)<nn() and side(kid(i,j))==side(i) and all((wid(k,kid(i,j))==wid(k,i)/2 and cen(k,kid(i,j))==cen(k,i)+(real(j)-1/2)*wid(k,i)) if k==axis(i) else (wid(k,kid(i,j))==wid(k,i) and cen(k,kid(i,j))==cen(k,i)) for k in range(3)) for j in range(2)) for i in range(nn()))
```

The certificate's arrays, by value or by size: nb = [[60, 164, 16, 11, 13, 10, 0, 0, 0], [62, 168, 16, 11, 6, 11, 0, 0, 0]]; par: 2 × 9 × 400 × 8; mx = [16, 16]; KK: 7; SS = [0.016, 0.09, 0.38, 1.1, 4.6, 14.0, 42.0]; mu = [2.3930374750880006e-05, 6.115295921750921e-05]; nn = 2239656; root = [0, 998821]; side: 2239656; jump: 2239656; axis: 2239656; cen: 3 × 2239656; wid: 3 × 2239656.

The calls to `show` printed:

```text
[0.07473653756189663646631932 +/- 3.45e-18]
[0.08572304977452161364298014 +/- 3.65e-18]
```

## Proof

Comments that start with `-->` or `/->` are Lean's own output: what is new in the first goal and its hypotheses before the next tactic, apart from very long entries. In them, … is a subterm that hasn't changed since that goal or hypothesis was last shown.

```lean
noncomputable section
open MeasureTheory Finset
set_option maxHeartbeats 1000000
section
abbrev XX := Fin 16 → Space
abbrev Sm (f : XX → ℝ) := ContDiff ℝ (⊤ : ℕ∞) f
def ee (i : Fin 16) (k : Fin 3) : XX := Pi.single i (EuclideanSpace.single k 1)
def dd (f : XX → ℝ) (i : Fin 16) (k : Fin 3) (x : XX) : ℝ := fderiv ℝ f x (ee i k)
structure Te (f : XX → ℝ) : Prop where
  s : Sm f
  c : HasCompactSupport f
instance : (volume : Measure XX).IsAddHaarMeasure := Measure.pi.isAddHaarMeasure _
variable {f g ψ : XX → ℝ}
lemma Te.mul (h : Te f) (k : Sm g) : Te fun x => g x * f x := ⟨k.mul h.s, h.c.mul_left⟩
lemma Te.sq (h : Te f) : Te fun x => f x ^2 := by simpa [pow_two] using h.mul h.s
lemma Te.d (h : Te f) (i k) : Te (dd f i k) :=
  ⟨(h.s.fderiv_right (by simp)).clm_apply contDiff_const, h.c.fderiv_apply ℝ _⟩
lemma Te.int (h : Te f) : Integrable f := h.s.continuous.integrable_of_hasCompactSupport h.c
lemma Te.ci (h : Te f) (k : Continuous g) : Integrable fun x => g x * f x :=
  (k.mul h.s.continuous).integrable_of_hasCompactSupport h.c.mul_left
lemma dline (h : Sm f) (i k x) : HasDerivAt (fun t : ℝ => f (x + t • ee i k)) (dd f i k x) 0 :=
  (h.differentiable (by simp) x).hasFDerivAt.hasLineDerivAt _
lemma dmul (h : Sm f) (l : Sm g) (i k x) : dd (fun x => f x * g x) i k x = dd f i k x * g x + f x * dd g i k x := by
  simpa using (dline (h.mul l) i k x).unique ((dline h i k x).mul (dline l i k x))
def II (f : XX → ℝ) (a : ℝ) := Integrable f ∧ ∫ x, f x = a
lemma ii (h : Integrable f) : II f (∫ x, f x) := ⟨h,rfl⟩
lemma II.add {a b} (h : II f a) (k : II g b) : II (fun x => f x + g x) (a+b) :=
  ⟨h.1.add k.1, by rw [integral_add h.1 k.1,h.2,k.2]⟩
lemma II.mul {a} (h : II f a) (c : ℝ) : II (fun x => c * f x) (c*a) :=
  ⟨h.1.const_mul c, by rw [integral_const_mul,h.2]⟩
lemma II.sum {ι} (s : Finset ι) {f : ι → XX → ℝ} {a : ι → ℝ} (h : ∀ i, II (f i) (a i)) : II (fun x => ∑ i ∈ s, f i x) (∑ i ∈ s, a i) := …  -- left out, as it's much like another proof
lemma II.le {a b} (h : II f a) (k : II g b) (l : ∀ x, f x ≤ g x) : a ≤ b := h.2 ▸ k.2 ▸ integral_mono h.1 k.1 l
lemma II.ae {a b} (h : II f a) (k : II g b) (l : ∀ᵐ x, f x ≤ g x) : a ≤ b := h.2 ▸ k.2 ▸ integral_mono_ae h.1 k.1 l
lemma II.co {a} (h : II f a) (l : ∀ x, f x = g x) : II g a := funext l ▸ h
lemma Te.z (h : Te f) (i k) : II (dd f i k) 0 := by
  refine ⟨(h.d i k).int, ?_⟩
  --> ⊢ ∫ (x : XX), dd f i k x = 0
  have := integral_mul_fderiv_eq_neg_fderiv_mul_of_integrable (μ := volume) (f := fun _ : XX => (1:ℝ)) (g := f) (v := ee i k) (by simp) (by simp; exact (h.d i k).int) (by simpa using h.int) (by simp) (fun x _ => h.s.differentiable (by simp) x)
  --> this : ∫ (x : XX), 1 * (fderiv ℝ f x) (ee i k) = -∫ (x : XX), (fderiv ℝ (fun x => 1) x) (ee i k) * f x
  simpa [dd] using this
lemma ns (y : Space) : ‖y‖^2 = y 0^2+y 1^2+y 2^2 := by
  simp [EuclideanSpace.norm_sq_eq, Fin.sum_univ_three]
def ki (f : XX → ℝ) (i : Fin 16) (x : XX) := ∑ k, dd f i k x ^2
lemma ki0 (f i x) : 0 ≤ ki f i x := by unfold ki; /-> ⊢ 0 ≤ ∑ k, dd f i k x ^ 2 -/ positivity
lemma Te.k (h : Te f) (i) : Integrable (ki f i) := integrable_finset_sum _ fun k _ => (h.d i k).sq.int
def Rl (y : XX → Space) (i : Fin 16) := ContDiff ℝ (⊤ : ℕ∞) y ∧ ∀ x k (t:ℝ), y (x + t • ee i k) = y x + t • EuclideanSpace.single k 1
lemma rl1 (i c) : Rl (fun x => x i - c) i := ⟨by fun_prop, by intros; simp [ee]; /-> x✝ : XX;  k✝ : Fin 3;  t✝ : ℝ  ⊢ x✝ i + t✝ • EuclideanSpace.single k✝ 1 - c = x✝ i - c + t✝ • EuclideanSpace.single k✝ 1 -/ abel⟩
lemma rl2 {i j} (h : j ≠ i) : Rl (fun x => x i - x j) i := ⟨by fun_prop, by intros; simp [ee,h]; /-> x✝ : XX;  k✝ : Fin 3;  t✝ : ℝ  ⊢ x✝ i + t✝ • EuclideanSpace.single k✝ 1 - x✝ j = x✝ i - x✝ j + t✝ • EuclideanSpace.single k✝ 1 -/ abel⟩
lemma dns (y : Space) (k) : HasDerivAt (fun t : ℝ => ‖y + t • EuclideanSpace.single k 1‖^2) (2*y k) 0 := by
  simpa [EuclideanSpace.inner_single_right] using (((hasDerivAt_id (0:ℝ)).smul_const (EuclideanSpace.single k (1:ℝ))).const_add y).norm_sq
lemma dco (y : Space) (k) : HasDerivAt (fun t : ℝ => (y + t • EuclideanSpace.single k 1 : Space) k) 1 0 := by
  simpa using (hasDerivAt_id' (0:ℝ)).const_add (y k)
lemma hardy0 (h : Te f) {y i} (r : Rl y i) {e : ℝ} (he : 0<e) : Integrable (fun x => ‖y x‖^2/(‖y x‖^2+e)^2 * f x^2) ∧ ∫ x, ‖y x‖^2/(‖y x‖^2+e)^2 * f x^2 ≤ 4*∫ x, ki f i x := by
  have c := r.1.continuous
  --> c : Continuous y
  have I := h.sq.ci (g := fun x => ‖y x‖^2/(‖y x‖^2+e)^2) (by fun_prop (disch := intros; /-> x✝ : XX  ⊢ (‖y x✝‖ ^ 2 + e) ^ 2 ≠ 0 -/ positivity))
  --> I : Integrable (fun x => ‖y x‖ ^ 2 / (‖y x‖ ^ 2 + e) ^ 2 * f x ^ 2) volume
  have s (k) : Sm fun x => y x k/(‖y x‖^2+e) := (contDiff_euclidean.1 r.1 k).div ((r.1.norm_sq ℝ).add contDiff_const) (by intros; /-> k : Fin 3;  x✝ : XX  ⊢ ‖y x✝‖ ^ 2 + e ≠ 0 -/ positivity)
  have d (k x) : dd (fun x => y x k/(‖y x‖^2+e)) i k x = _ := (dline (s k) i k x).unique (by simp only [r.2]; /-> k : Fin 3;  x : XX  ⊢ HasDerivAt (fun t => (y x + t • EuclideanSpace.single k 1).ofLp k / (‖y x + t • EuclideanSpace.single k 1‖ ^ 2 + e)) (?m.549 k x) 0 -/ exact (dco (y x) k).div ((dns (y x) k).add_const e) (by positivity))
  --> d : ∀ (k : Fin 3) (x : XX), dd (fun x => (y x).ofLp k / (‖y x‖ ^ 2 + e)) i k x = (1 * (‖y x + 0 • EuclideanSpace.single k 1‖ ^ 2 + e) - (y x + 0 • EuclideanSpace.single k 1).ofLp k * (2 * (y x).ofLp k)) / (‖y x + 0 • EuclideanSpace.single k 1‖ ^ 2 + e) ^ 2
  refine ⟨I, ?_⟩
  --> ⊢ ∫ (x : XX), ‖y x‖ ^ 2 / (‖y x‖ ^ 2 + e) ^ 2 * f x ^ 2 ≤ 4 * ∫ (x : XX), ki f i x
  refine ((ii I).le (((ii (h.k i)).mul 4).add ((II.sum univ fun k => ((h.mul h.s).mul (s k)).z i k).mul 2)) fun x => ?_).trans (by simp)
  --> x : XX
  --> ⊢ … ≤ 4 * ki f i x + 2 * ∑ i_1, dd (fun x => (y x).ofLp i_1 / (‖y x‖ ^ 2 + e) * (f x * f x)) i i_1 x
  simp only [dmul (s _) (h.s.mul h.s), dmul h.s h.s, d, zero_smul, add_zero, ki]
  --> ⊢ … ≤ 4 * ∑ k, dd f i k x ^ 2 + 2 * ∑ x_1, ((1 * (‖y x‖ ^ 2 + e) - (y x).ofLp x_1 * (2 * (y x).ofLp x_1)) / (‖y x‖ ^ 2 + e) ^ 2 * (f x * f x) + (y x).ofLp x_1 / (‖y x‖ ^ 2 + e) * (dd f i x_1 x * f x + f x * dd f i x_1 x))
  have : 0 ≤ ∑ k, (2*dd f i k x+y x k/(‖y x‖^2+e)*f x)^2+6*e*f x^2/(‖y x‖^2+e)^2 := by positivity
  simp only [Fin.sum_univ_three, ns] at *
  --> I : Integrable (fun x => ((y x).ofLp 0 ^ 2 + (y x).ofLp 1 ^ 2 + (y x).ofLp 2 ^ 2) / ((y x).ofLp 0 ^ 2 + (y x).ofLp 1 ^ 2 + (y x).ofLp 2 ^ 2 + e) ^ 2 * f x ^ 2) volume
  --> s : ∀ (k : Fin 3), Sm fun x => (y x).ofLp k / ((y x).ofLp 0 ^ 2 + (y x).ofLp 1 ^ 2 + (y x).ofLp 2 ^ 2 + e)
  --> this : 0 ≤ (2 * dd f i 0 x + (y x).ofLp 0 / ((y x).ofLp 0 ^ 2 + (y x).ofLp 1 ^ 2 + (y x).ofLp 2 ^ 2 + e) * f x) ^ 2 + (2 * dd f i 1 x + (y x).ofLp 1 / ((y x).ofLp 0 ^ 2 + (y x).ofLp 1 ^ 2 + (y x).ofLp 2 ^ 2 + e) * f x) ^ 2 + (2 * dd f i 2 x + (y x).ofLp 2 / ((y x).ofLp 0 ^ 2 + (y x).ofLp 1 ^ 2 + (y x).ofLp 2 ^ 2 + e) * f x) ^ 2 + 6 * e * f x ^ 2 / ((y x).ofLp 0 ^ 2 + (y x).ofLp 1 ^ 2 + (y x).ofLp 2 ^ 2 + e) ^ 2
  --> ⊢ (long)
  rw [← sub_nonneg]; refine this.trans_eq ?_
  field_simp; ring
lemma hardy (h : Te f) {y i} (r : Rl y i) : Integrable (fun x => 1/‖y x‖^2 * f x^2) ∧ ∫ x, 1/‖y x‖^2 * f x^2 ≤ 4*∫ x, ki f i x := by
  have H (n : ℕ) := hardy0 h r (e := 1/(n+1)) (by positivity)
  --> H : ∀ (n : ℕ), Integrable (fun x => ‖y x‖ ^ 2 / (‖y x‖ ^ 2 + 1 / (↑n + 1)) ^ 2 * f x ^ 2) volume ∧ ∫ (x : XX), ‖y x‖ ^ 2 / (‖y x‖ ^ 2 + 1 / (↑n + 1)) ^ 2 * f x ^ 2 ≤ 4 * ∫ (x : XX), ki f i x
  have c := r.1.continuous
  --> c : Continuous y
  have c2 := h.s.continuous
  --> c2 : Continuous f
  have m : Measurable (fun x => 1/‖y x‖^2 * f x^2) := by fun_prop
  have p : 0 ≤ᵐ[volume] (fun x => 1/‖y x‖^2 * f x^2) := .of_forall fun x => by dsimp; /-> x : XX  ⊢ 0 ≤ 1 / ‖y x‖ ^ 2 * f x ^ 2 -/ positivity
  have T := lintegral_tendsto_of_tendsto_of_monotone (μ := volume) (f := fun (n:ℕ) x => ENNReal.ofReal (‖y x‖^2/(‖y x‖^2+1/(n+1))^2 * f x^2)) (F := fun x => ENNReal.ofReal (1/‖y x‖^2 * f x^2)) (fun n => (H n).1.aemeasurable.ennreal_ofReal) (.of_forall fun x a b l => by dsimp only; gcongr) (.of_forall fun x => by
    --> x : XX
    --> ⊢ Filter.Tendsto (fun n => ENNReal.ofReal (‖y x‖ ^ 2 / (‖y x‖ ^ 2 + 1 / (↑n + 1)) ^ 2 * f x ^ 2)) Filter.atTop (nhds (ENNReal.ofReal (1 / ‖y x‖ ^ 2 * f x ^ 2)))
    refine ENNReal.tendsto_ofReal (.mul_const _ ?_)
    --> ⊢ Filter.Tendsto (fun n => ‖y x‖ ^ 2 / (‖y x‖ ^ 2 + 1 / (↑n + 1)) ^ 2) Filter.atTop (nhds (1 / ‖y x‖ ^ 2))
    by_cases z : ‖y x‖ = 0
    --> z : ‖y x‖ = 0
    · simp [z]
    --> z : ¬‖y x‖ = 0
    rw [show 1/‖y x‖^2 = ‖y x‖^2/(‖y x‖^2+0)^2 by rw [add_zero]; /-> ⊢ 1 / ‖y x‖ ^ 2 = ‖y x‖ ^ 2 / (‖y x‖ ^ 2) ^ 2 -/ field_simp]
    --> ⊢ Filter.Tendsto … Filter.atTop (nhds (‖y x‖ ^ 2 / (‖y x‖ ^ 2 + 0) ^ 2))
    exact tendsto_const_nhds.div ((tendsto_one_div_add_atTop_nhds_zero_nat.const_add _).pow 2) (by positivity))
  --> T : Filter.Tendsto (fun n => ∫⁻ (x : XX), ENNReal.ofReal (‖y x‖ ^ 2 / (‖y x‖ ^ 2 + 1 / (↑n + 1)) ^ 2 * f x ^ 2)) Filter.atTop (nhds (∫⁻ (x : XX), ENNReal.ofReal (1 / ‖y x‖ ^ 2 * f x ^ 2)))
  have L := le_of_tendsto' T (b := ENNReal.ofReal (4*∫ x, ki f i x)) fun n => by
    --> n : ℕ
    --> ⊢ ∫⁻ (x : XX), ENNReal.ofReal (‖y x‖ ^ 2 / (‖y x‖ ^ 2 + 1 / (↑n + 1)) ^ 2 * f x ^ 2) ≤ ENNReal.ofReal (4 * ∫ (x : XX), ki f i x)
    rw [← ofReal_integral_eq_lintegral_ofReal (H n).1 (.of_forall fun x => by dsimp; /-> x : XX  ⊢ 0 ≤ ‖y x‖ ^ 2 / (‖y x‖ ^ 2 + 1 / (↑n + 1)) ^ 2 * f x ^ 2 -/ positivity)]
    --> ⊢ ENNReal.ofReal (∫ (x : XX), … * f x ^ 2) ≤ …
    exact ENNReal.ofReal_le_ofReal (H n).2
  --> L : ∫⁻ (x : XX), ENNReal.ofReal (1 / ‖y x‖ ^ 2 * f x ^ 2) ≤ ENNReal.ofReal (4 * ∫ (x : XX), ki f i x)
  refine ⟨⟨m.aestronglyMeasurable, (hasFiniteIntegral_iff_ofReal p).2 (L.trans_lt ENNReal.ofReal_lt_top)⟩, ?_⟩
  --> ⊢ ∫ (x : XX), 1 / ‖y x‖ ^ 2 * f x ^ 2 ≤ 4 * ∫ (x : XX), ki f i x
  rw [integral_eq_lintegral_of_nonneg_ae p m.aestronglyMeasurable]
  --> ⊢ (∫⁻ (a : XX), ENNReal.ofReal (1 / ‖y a‖ ^ 2 * f a ^ 2)).toReal ≤ 4 * ∫ (x : XX), ki f i x
  exact ENNReal.toReal_le_of_le_ofReal (mul_nonneg (by norm_num) (integral_nonneg (ki0 f i))) L
lemma cint (h : Te f) {y i} (r : Rl y i) : Integrable (fun x => 1/‖y x‖ * f x^2) := by
  have c := r.1.continuous
  --> c : Continuous y
  have c2 := h.s.continuous
  --> c2 : Continuous f
  refine ((hardy h r).1.add h.sq.int).mono' (Measurable.aestronglyMeasurable (by fun_prop)) (.of_forall fun x => ?_)
  --> x : XX  ⊢ ‖1 / ‖y x‖ * f x ^ 2‖ ≤ ((fun x => 1 / ‖y x‖ ^ 2 * f x ^ 2) + fun x => f x ^ 2) x
  rw [Real.norm_of_nonneg (by positivity)]
  --> ⊢ 1 / ‖y x‖ * f x ^ 2 ≤ ((fun x => 1 / ‖y x‖ ^ 2 * f x ^ 2) + fun x => f x ^ 2) x
  dsimp; rw [← one_div_pow]; /-> ⊢ 1 / ‖y x‖ * f x ^ 2 ≤ (1 / ‖y x‖) ^ 2 * f x ^ 2 + f x ^ 2 -/ nlinarith [sq_nonneg ((1/‖y x‖-1/2)*f x), sq_nonneg (f x)]
def nuc (R : Space) (a : ℕ) : Space := if a=0 then !₂[-6.248, 0.031, 0] else if a=1 then !₂[3.669, -0.021, 0] else if a=2 then !₂[-0.548, -0.095, 0] else if a=3 then !₂[8.275, 0.085, 0] else if a=4 then R else !₂[-3.599, -0.096, 0]
def ZZ (a : ℕ) : ℝ := if a<3 then 4 else if a=3 then 3 else 1
lemma Z0 (a) : 0 ≤ ZZ a := by unfold ZZ; /-> ⊢ 0 ≤ if a < 3 then 4 else if a = 3 then 3 else 1 -/ split_ifs <;> norm_num
def nl (R : Space) := (List.range 6).map fun a => (ZZ a, nuc R a)
def VV (R y : Space) := ∑ a ∈ range 6, ZZ a/‖y-nuc R a‖
def rp (i : Fin 16) (x : XX) := ∑ j, 1/‖x i-x j‖
def UU (R : Space) (x : XX) := ∑ i, (rp i x/2 - VV R (x i))
def NR (R) := nuclearRepulsion (nl R)
def Mo (R) := molecule 16 8 (nl R)
lemma cou (R x) : coulomb (nl R) x = UU R x := by
  simp only [coulomb, UU, sum_sub_distrib, ← sum_div]
  --> ⊢ ∑ x_1, ∑ j < x_1, 1 / ‖x x_1 - x j‖ - ∑ x_1, (List.map (fun n => n.1 / ‖x x_1 - n.2‖) (nl R)).sum = (∑ i, rp i x) / 2 - ∑ x_1, VV R (x x_1)
  congr 1
  --> ⊢ ∑ x_1, ∑ j < x_1, 1 / ‖x x_1 - x j‖ = (∑ i, rp i x) / 2
  have e (i j : Fin 16) : 1/‖x i-x j‖ = (if j < i then 1/‖x i-x j‖ else 0)+(if i<j then 1/‖x j-x i‖ else 0) := by
    rcases lt_trichotomy i j with h|h|h
    --> h : i < j
    · simp [h,h.not_gt,norm_sub_rev]
    --> h : i = j
    · simp [h]
    --> h : j < i
    · simp [h,h.not_gt]
  have := sum_congr (s₁ := univ) rfl fun i _ => sum_congr (s₁ := univ) rfl fun j _ => e i j
  --> this : ∑ i, ∑ j, 1 / ‖x i - x j‖ = ∑ i, ∑ j, ((if j < i then 1 / ‖x i - x j‖ else 0) + if i < j then 1 / ‖x j - x i‖ else 0)
  simp only [sum_add_distrib] at this
  --> this : ∑ i, ∑ j, 1 / ‖x i - x j‖ = (∑ x_1, ∑ x_2, if x_2 < x_1 then 1 / ‖x x_1 - x x_2‖ else 0) + ∑ x_1, ∑ x_2, if x_1 < x_2 then 1 / ‖x x_2 - x x_1‖ else 0
  rw [sum_comm (f := fun i j => if i<j then 1/‖x j-x i‖ else 0)] at this
  --> this : ∑ i, ∑ j, 1 / ‖x i - x j‖ = … + ∑ y, ∑ x_1, if x_1 < y then 1 / ‖x y - x x_1‖ else 0
  simp only [← sum_filter, filter_gt_eq_Iio] at this
  --> this : ∑ i, ∑ j, 1 / ‖x i - x j‖ = ∑ x_1, ∑ x_2 < x_1, 1 / ‖x x_1 - x x_2‖ + ∑ x_1, ∑ x_2 < x_1, 1 / ‖x x_1 - x x_2‖
  unfold rp; /-> ⊢ ∑ x_1, ∑ j < x_1, 1 / ‖x x_1 - x j‖ = (∑ i, ∑ j, 1 / ‖x i - x j‖) / 2 -/ linarith
def de (R : Space) (c : ℝ) (f : XX → ℝ) (x : XX) := (∑ i, ki f i x)/2+(UU R x+c)*f x^2
lemma Te.v (h : Te f) (R i) : Integrable fun x => VV R (x i)*f x^2 :=
  ((II.sum (range 6) fun a => (ii (cint h (rl1 i (nuc R a)))).mul (ZZ a)).co fun x => by rw [VV,sum_mul]; exact sum_congr rfl fun _ _ => by ring).1
lemma Te.r (h : Te f) (i) : Integrable fun x => rp i x*f x^2 := by
  simp only [rp,sum_mul]; refine integrable_finset_sum _ fun j _ => ?_
  --> j : Fin 16;  x✝ : j ∈ univ  ⊢ Integrable (fun x => 1 / ‖x i - x j‖ * f x ^ 2) volume
  by_cases e : j=i
  --> e : j = i
  · simp [e]
  --> e : ¬j = i
  exact cint h (rl2 e)
lemma Te.e (h : Te f) (R c) : Integrable (de R c f) :=
  (((II.sum univ fun i => (((ii (h.k i)).add (ii (h.r i))).mul (1/2)).add ((ii (h.v R i)).mul (-1))).add ((ii h.sq.int).mul c)).co fun x => by
    --> ⊢ ∑ i, (1 / 2 * (ki f i x + rp i x * f x ^ 2) + -1 * (VV R (x i) * f x ^ 2)) + c * f x ^ 2 = de R c f x
    simp only [de,UU,sum_add_distrib,sum_sub_distrib,← mul_sum,← sum_mul,← sum_div]; ring).1
lemma en (R f) : (Mo R).energy f = ∫ x, de R (NR R) f x := by
  simp only [Particles.energy,Mo,molecule,cou,de,kinetic,ki,dd,ee,sum_div,mul_one,NR]
lemma ste {R} (h : (Mo R).IsState f) : Te f := ⟨h.1,h.2.1⟩
lemma st1 {R} (h : (Mo R).IsState f) : II (fun x => f x^2) 1 := ⟨(ste h).sq.int,h.2.2.2⟩
lemma enI {R} (h : (Mo R).IsState f) (c) : II (de R c f) ((Mo R).energy f+(c-NR R)) := by
  rw [en, ← mul_one (c-NR R)]
  --> ⊢ II (de R c f) ((∫ (x : XX), de R (NR R) f x) + (c - NR R) * 1)
  exact ((ii ((ste h).e R _)).add ((st1 h).mul _)).co fun x => by unfold de; /-> x : XX  ⊢ (∑ i, ki f i x) / 2 + (UU R x + NR R) * f x ^ 2 + (c - NR R) * f x ^ 2 = (∑ i, ki f i x) / 2 + (UU R x + c) * f x ^ 2 -/ ring
def EE (R) := (Mo R).groundEnergy
lemma gle {R} (h : (Mo R).IsState f) : EE R ≤ (Mo R).energy f := by
  refine csInf_le ⟨NR R-100000, ?_⟩ ⟨f,h,rfl⟩
  --> ⊢ NR R - 100000 ∈ lowerBounds ((Mo R).energy '' {ψ | (Mo R).IsState ψ})
  rintro _ ⟨f,h,rfl⟩
  --> h✝ : (Mo R).IsState f✝;  f : (Fin 16 → Space) → ℝ;  h : f ∈ {ψ | (Mo R).IsState ψ}
  --> ⊢ NR R - 100000 ≤ (Mo R).energy f
  have t := ste h
  --> t : Te f
  have A (i) : ∫ x, VV R (x i)*f x^2 ≤ 1/2*(∫ x, ki f i x)+1200 := by
    refine ((ii (t.v R i)).le (II.sum (range 6) fun a => ((ii (hardy t (rl1 i (nuc R a))).1).mul (1/48)).add ((st1 h).mul 200)) fun x => ?_).trans ?_
    --> x : XX
    --> ⊢ VV R (x i) * f x ^ 2 ≤ ∑ i_1 ∈ range 6, (1 / 48 * (1 / ‖x i - nuc R i_1‖ ^ 2 * f x ^ 2) + 200 * f x ^ 2)
    · rw [VV,sum_mul]; refine sum_le_sum fun a _ => ?_
      --> a : ℕ;  x✝ : a ∈ range 6
      --> ⊢ ZZ a / ‖x i - nuc R a‖ * f x ^ 2 ≤ 1 / 48 * (1 / ‖x i - nuc R a‖ ^ 2 * f x ^ 2) + 200 * f x ^ 2
      have : ZZ a^2 ≤ 16 := by unfold ZZ; /-> ⊢ (if a < 3 then 4 else if a = 3 then 3 else 1) ^ 2 ≤ 16 -/ split_ifs <;> norm_num
      linear_combination (1/48)*sq_nonneg ((1/‖x i-nuc R a‖-24*ZZ a)*f x)+12*f x^2*this+8*sq_nonneg (f x)
    --> ⊢ ∑ i_1 ∈ range 6, ((1 / 48 * ∫ (x : XX), 1 / ‖x i - nuc R i_1‖ ^ 2 * f x ^ 2) + 200 * 1) ≤ …
    · refine (sum_le_card_nsmul _ _ ((∫ x, ki f i x)/12+200) fun a _ => by linarith [(hardy t (rl1 i (nuc R a))).2]).trans ?_
      --> ⊢ #(range 6) • ((∫ (x : XX), ki f i x) / 12 + 200) ≤ (1 / 2 * ∫ (x : XX), ki f i x) + 1200
      simp; /-> ⊢ 6 * ((∫ (x : XX), ki f i x) / 12) + 6 * 200 ≤ (2⁻¹ * ∫ (x : XX), ki f i x) + 1200 -/ linarith
  have B := (II.sum univ fun i => ((ii (t.k i)).mul (1/2)).add ((ii (t.v R i)).mul (-1))).le (enI h 0) fun x => by
    --> x : XX  ⊢ ∑ i, (1 / 2 * ki f i x + -1 * (VV R (x i) * f x ^ 2)) ≤ de R 0 f x
    simp only [de,UU,sum_add_distrib,sum_sub_distrib,← mul_sum,← sum_mul,← sum_div]
    --> ⊢ 1 / 2 * ∑ i, ki f i x + -1 * ((∑ i, VV R (x i)) * f x ^ 2) ≤ (∑ i, ki f i x) / 2 + ((∑ i, rp i x) / 2 - ∑ i, VV R (x i) + 0) * f x ^ 2
    have : 0 ≤ (∑ i, rp i x)*f x^2 := by unfold rp; /-> ⊢ 0 ≤ (∑ i, ∑ j, 1 / ‖x i - x j‖) * f x ^ 2 -/ positivity
    linarith
  --> B : ∑ i, ((1 / 2 * ∫ (x : XX), ki f i x) + -1 * ∫ (x : XX), VV R (x i) * f x ^ 2) ≤ (Mo R).energy f + (0 - NR R)
  have := (card_nsmul_le_sum _ _ (-1200) fun i _ => by linarith [A i]).trans B
  --> this : #univ • -1200 ≤ (Mo R).energy f + (0 - NR R)
  simp at this; /-> this : NR R ≤ 16 * 1200 + (Mo R).energy f -/ linarith
lemma dec (h : Sm f) (R c a x) : de R c (fun x => a*f x) x = a^2*de R c f x := by
  have this (i k) : dd (fun _ => a) i k x = 0 := by simp [dd]
  --> this : ∀ (i : Fin 16) (k : Fin 3), dd (fun x => a) i k x = 0
  simp only [de,ki,dmul contDiff_const h,this,zero_mul,zero_add,mul_pow,← mul_sum]; /-> ⊢ (a ^ 2 * ∑ i, ∑ i_1, dd f i i_1 x ^ 2) / 2 + (UU R x + c) * (a ^ 2 * f x ^ 2) = a ^ 2 * ((∑ i, ∑ k, dd f i k x ^ 2) / 2 + (UU R x + c) * f x ^ 2) -/ ring
abbrev qd (R) := de R (NR R-EE R)
lemma qpos (R) (h : Te f) (p : Pauli 8 f) : 0 ≤ ∫ x, qd R f x := by
  by_cases z : f = 0
  --> z : f = 0
  · simp [z,de,ki,dd]
  --> z : ¬f = 0
  obtain ⟨x,hx⟩ := Function.ne_iff.1 z
  --> x : XX;  hx : f x ≠ 0 x
  have n : 0 < ∫ x, f x^2 := h.sq.s.continuous.integral_pos_of_hasCompactSupport_nonneg_nonzero h.sq.c (fun x => sq_nonneg _) (x := x) (by simpa using hx)
  obtain ⟨a,ha⟩ : ∃ a:ℝ, a^2 = (∫ x, f x^2)⁻¹ := ⟨_,Real.sq_sqrt (by positivity)⟩
  have t := h.mul (contDiff_const (c := a))
  --> t : Te fun x => a * f x
  have s : (Mo R).IsState fun x => a*f x := ⟨t.s,t.c,fun i j a b x => by simp [p i j a b x], by simp only [mul_pow,integral_const_mul,ha]; /-> ⊢ (∫ (x : XX), f x ^ 2)⁻¹ * ∫ (a : Fin 16 → Space), f a ^ 2 = 1 -/ field_simp⟩
  have := (enI s (NR R-EE R)).2
  --> this : ∫ (x : XX), de R (NR R - EE R) (fun x => a * f x) x = ((Mo R).energy fun x => a * f x) + (NR R - EE R - NR R)
  simp only [dec h.s,integral_const_mul,ha] at this
  --> this : (∫ (x : XX), f x ^ 2)⁻¹ * ∫ (a : XX), de R (NR R - EE R) f a = …
  exact nonneg_of_mul_nonneg_right (by linarith [gle s]) (inv_pos.2 n)
end
section
variable {f g ψ : XX → ℝ}
lemma Te.lin (h : Te f) (A : XX ≃L[ℝ] XX) : Te fun x => f (A x) := ⟨h.s.comp A.contDiff,h.c.comp_homeomorph A.toHomeomorph⟩
lemma dlin (f : XX → ℝ) (A : XX ≃L[ℝ] XX) (i k x) : dd (fun x => f (A x)) i k x = fderiv ℝ f (A x) (A (ee i k)) := by
  unfold dd; erw [A.comp_right_fderiv (f := f)]; /-> ⊢ (fderiv ℝ f (A x) ∘SL ↑A) (ee i k) = (fderiv ℝ f (A x)) (A (ee i k)) -/ rfl
lemma ilin (A : XX ≃L[ℝ] XX) : ∃ c : ℝ, 0<c ∧ ∀ f a, II f a → II (fun x => f (A x)) (c*a) := by
  have d : LinearMap.det A.toLinearEquiv.toLinearMap ≠ 0 := A.toLinearEquiv.isUnit_det'.ne_zero
  have m : Measure.map A.toHomeomorph.toMeasurableEquiv volume = _ := Measure.map_linearMap_addHaar_eq_smul_addHaar volume d
  --> m : Measure.map (⇑A.toHomeomorph.toMeasurableEquiv) volume = ENNReal.ofReal |(LinearMap.det ↑↑A)⁻¹| • volume
  refine ⟨_,abs_pos.2 (inv_ne_zero d),fun f a h => ⟨(integrable_map_equiv A.toHomeomorph.toMeasurableEquiv f).1 ?_,(integral_map_equiv A.toHomeomorph.toMeasurableEquiv f).symm.trans ?_⟩⟩
  --> f : XX → ℝ;  a : ℝ;  h : II f a
  --> ⊢ Integrable f (Measure.map (⇑A.toHomeomorph.toMeasurableEquiv) volume)
  · rw [m]; /-> ⊢ Integrable f (ENNReal.ofReal |(LinearMap.det ↑↑A)⁻¹| • volume) -/ exact h.1.smul_measure ENNReal.ofReal_ne_top
  --> f : XX → ℝ;  a : ℝ;  h : II f a
  --> ⊢ ∫ (y : XX), f y ∂Measure.map (⇑A.toHomeomorph.toMeasurableEquiv) volume = |(LinearMap.det ↑↑A)⁻¹| * a
  · rw [m,integral_smul_measure,h.2,ENNReal.toReal_ofReal (abs_nonneg _)]; /-> ⊢ |(LinearMap.det ↑↑A)⁻¹| • a = |(LinearMap.det ↑↑A)⁻¹| * a -/ rfl
def sw (i j : Fin 16) : XX ≃L[ℝ] XX := (LinearEquiv.funCongrLeft ℝ Space (Equiv.swap i j)).toContinuousLinearEquiv
lemma swa (i j x) : sw i j x = x ∘ Equiv.swap i j := rfl
lemma desw (R c f i j x) : de R c (fun x => f (sw i j x)) x = de R c f (sw i j x) := by
  have e (l k) : sw i j (ee l k) = ee (Equiv.swap i j l) k := by
    funext m; /-> m : Fin 16  ⊢ (sw i j) (ee l k) m = ee ((Equiv.swap i j) l) k m -/ simp [swa,ee,Pi.single_apply,Equiv.swap_apply_eq_iff]
  unfold de; congr 2
  --> ⊢ ∑ i_1, ki (fun x => f ((sw i j) x)) i_1 x = ∑ i_1, ki f i_1 ((sw i j) x)
  · refine Fintype.sum_equiv (Equiv.swap i j) _ _ fun l => ?_
    --> l : Fin 16  ⊢ ki (fun x => f ((sw i j) x)) l x = ki f ((Equiv.swap i j) l) ((sw i j) x)
    simp only [ki,dlin,e]; /-> ⊢ ∑ x_1, (fderiv ℝ f ((sw i j) x)) (ee ((Equiv.swap i j) l) x_1) ^ 2 = ∑ k, dd f ((Equiv.swap i j) l) k ((sw i j) x) ^ 2 -/ rfl
  --> ⊢ UU R x + c = UU R ((sw i j) x) + c
  · congr 1; symm
    --> ⊢ UU R ((sw i j) x) = UU R x
    refine Fintype.sum_equiv (Equiv.swap i j) _ _ fun l => ?_
    --> l : Fin 16
    --> ⊢ rp l ((sw i j) x) / 2 - VV R ((sw i j) x l) = rp ((Equiv.swap i j) l) x / 2 - VV R (x ((Equiv.swap i j) l))
    congr 2
    --> ⊢ rp l ((sw i j) x) = rp ((Equiv.swap i j) l) x
    exact Fintype.sum_equiv (Equiv.swap i j) _ _ fun l => rfl
def PE (i : Fin 16) (f : XX → ℝ) := ∀ a b : Fin 16, a ≠ i → b ≠ i → a ≠ b → (a.val<8 ↔ b.val<8) → ∀ x, f (x ∘ Equiv.swap a b) = -f x
lemma dloc (R c) {x} (h : f =ᶠ[nhds x] g) : de R c f x = de R c g x := by
  simp only [de,ki,dd,h.fderiv_eq,h.eq_of_nhds]
lemma anti (R) (h : Te f) {i} (p : PE i f) (s : ∀ x, f x ≠ 0 → ∀ j, j ≠ i → ‖x j‖+1 ≤ ‖x i‖) : 0 ≤ ∫ x, qd R f x := by
  let sg (j : Fin 16) : ℝ := if j=i then 1 else if (j.val<8 ↔ i.val<8) then -1 else 0
  let F (j) (x : XX) := sg j*f (sw i j x)
  have t (j) : Te (F j) := (h.lin _).mul contDiff_const
  have T : Te fun x => ∑ j, F j x := ⟨ContDiff.sum fun j _ => (t j).s, by
    --> ⊢ HasCompactSupport fun x => ∑ j, F j x
    rw [← Finset.sum_fn]; /-> ⊢ HasCompactSupport (∑ c, F c) -/ exact Finset.sum_induction _ HasCompactSupport (fun _ _ => .add) .zero fun j _ => (t j).c⟩
  have P : Pauli 8 fun x => ∑ j, F j x := by
    have K (b) (n : i ≠ b) (e : i.val<8 ↔ b.val<8) (x : XX) (j) : F j (x ∘ Equiv.swap i b) = -F (Equiv.swap i b j) x := by
      by_cases a : j=i
      --> a : j = i
      · simp [F,sg,swa,a,n.symm,e]
      --> a : ¬j = i
      by_cases c : j=b
      --> c : j = b
      · simp [F,sg,swa,c,n.symm,e,Function.comp_def]
      --> c : ¬j = b
      rw [Equiv.swap_apply_of_ne_of_ne a c]
      --> ⊢ F j (x ∘ ⇑(Equiv.swap i b)) = -F j x
      by_cases d : j.val<8 ↔ i.val<8
      --> d : ↑j < 8 ↔ ↑i < 8
      · simp only [F,swa]; rw [← mul_neg,← p j b a n.symm c (d.trans e)]
        --> ⊢ sg j * f ((x ∘ ⇑(Equiv.swap i b)) ∘ ⇑(Equiv.swap i j)) = sg j * f ((x ∘ ⇑(Equiv.swap i j)) ∘ ⇑(Equiv.swap j b))
        congr 2; funext l; simp only [Function.comp]; congr 1; clear * - a c n; /-> l : Fin 16  ⊢ (Equiv.swap i b) ((Equiv.swap i j) l) = (Equiv.swap i j) ((Equiv.swap j b) l) -/ grind
      --> d : ¬(↑j < 8 ↔ ↑i < 8)
      · simp only [F,sg,a,d,if_false]; /-> ⊢ 0 * f ((sw i j) (x ∘ ⇑(Equiv.swap i b))) = -(0 * f ((sw i j) x)) -/ simp
    intro a b n e x
    --> a b : Fin 16;  n : a ≠ b;  e : ↑a < 8 ↔ ↑b < 8;  x : Fin 16 → Space
    --> ⊢ (fun x => ∑ j, F j x) (x ∘ ⇑(Equiv.swap a b)) = -(fun x => ∑ j, F j x) x
    dsimp only; rw [← sum_neg_distrib]
    --> ⊢ ∑ j, F j (x ∘ ⇑(Equiv.swap a b)) = ∑ x_1, -F x_1 x
    refine Fintype.sum_equiv (Equiv.swap a b) _ _ fun j => ?_
    --> j : Fin 16  ⊢ F j (x ∘ ⇑(Equiv.swap a b)) = -F ((Equiv.swap a b) j) x
    by_cases u : i=a
    --> u : i = a
    · subst u; /-> n : i ≠ b;  e : ↑i < 8 ↔ ↑b < 8  ⊢ F j (x ∘ ⇑(Equiv.swap i b)) = -F ((Equiv.swap i b) j) x -/ exact K b n e x j
    --> u : ¬i = a
    by_cases v : i=b
    --> v : i = b
    · subst v; rw [Equiv.swap_comm]; /-> n : a ≠ i;  e : ↑a < 8 ↔ ↑i < 8  ⊢ F j (x ∘ ⇑(Equiv.swap i a)) = -F ((Equiv.swap i a) j) x -/ exact K a n.symm e.symm x j
    --> v : ¬i = b
    simp only [F,swa]; rw [← mul_neg,← p a b (Ne.symm u) (Ne.symm v) n e]
    --> ⊢ sg j * f ((x ∘ ⇑(Equiv.swap a b)) ∘ ⇑(Equiv.swap i j)) = sg ((Equiv.swap a b) j) * f ((x ∘ ⇑(Equiv.swap i ((Equiv.swap a b) j))) ∘ ⇑(Equiv.swap a b))
    congr 1
    --> ⊢ sg j = sg ((Equiv.swap a b) j)
    · simp only [sg]; clear * - u v e; /-> ⊢ (if j = i then 1 else if ↑j < 8 ↔ ↑i < 8 then -1 else 0) = if (Equiv.swap a b) j = i then 1 else if ↑((Equiv.swap a b) j) < 8 ↔ ↑i < 8 then -1 else 0 -/ grind
    --> ⊢ f ((x ∘ ⇑(Equiv.swap a b)) ∘ ⇑(Equiv.swap i j)) = f ((x ∘ ⇑(Equiv.swap i ((Equiv.swap a b) j))) ∘ ⇑(Equiv.swap a b))
    · congr 1; funext l; simp only [Function.comp]; congr 1; clear * - u v n; /-> l : Fin 16  ⊢ (Equiv.swap a b) ((Equiv.swap i j) l) = (Equiv.swap i ((Equiv.swap a b) j)) ((Equiv.swap a b) l) -/ grind
  have D (x) : ∑ j, sg j^2*qd R f (sw i j x) = qd R (fun x => ∑ j, F j x) x := by
    obtain ⟨m,hm⟩ := Finite.exists_max fun j => ‖x j‖
    --> m : Fin 16;  hm : ∀ (x_1 : Fin 16), ‖x x_1‖ ≤ ‖x m‖
    have z (j) (n : j ≠ m) : F j =ᶠ[nhds x] 0 := by
      filter_upwards [(isOpen_lt (f := fun x : XX => ‖x j‖) (g := fun x => ‖x m‖+1) (by fun_prop) (by fun_prop)).mem_nhds (x := x) (by simp; linarith [hm j])] with y hy
      --> y : XX;  hy : ‖y j‖ < ‖y m‖ + 1  ⊢ F j y = 0 y
      refine mul_eq_zero_of_right _ (by_contra fun c => ?_)
      --> c : ¬f ((sw i j) y) = 0  ⊢ False
      have := s _ c (Equiv.swap i j m) (by simp [Equiv.swap_apply_eq_iff,n.symm])
      --> this : ‖(sw i j) y ((Equiv.swap i j) m)‖ + 1 ≤ ‖(sw i j) y i‖
      simp [swa] at this; /-> this : ‖y m‖ + 1 ≤ ‖y j‖ -/ linarith
    have e (j) : sg j^2*qd R f (sw i j x) = qd R (F j) x := by simp only [qd,F,dec (h.lin _).s,desw]
    simp only [e]
    --> ⊢ ∑ x_1, qd R (F x_1) x = qd R (fun x => ∑ j, F j x) x
    rw [Fintype.sum_eq_single m fun j n => (dloc _ _ (z j n)).trans (by simp [de,ki,dd])]
    --> ⊢ de R (NR R - EE R) (F m) x = qd R (fun x => ∑ j, F j x) x
    apply dloc
    --> ⊢ F m =ᶠ[nhds x] fun x => ∑ j, F j x
    filter_upwards [Filter.eventually_all.2 fun j => Filter.eventually_imp_distrib_left.2 (z j)] with y hy
    --> y : XX;  hy : ∀ (i : Fin 16), i ≠ m → F i y = 0 y  ⊢ F m y = ∑ j, F j y
    exact (Fintype.sum_eq_single m hy).symm
  choose c c0 hc using fun j => ilin (sw i j)
  --> c : Fin 16 → ℝ;  c0 : ∀ (j : Fin 16), 0 < c j
  --> hc : ∀ (j : Fin 16) (f : XX → ℝ) (a : ℝ), II f a → II (fun x => f ((sw i j) x)) (c j * a)
  have := qpos R T P
  --> this : 0 ≤ ∫ (x : XX), qd R (fun x => ∑ j, F j x) x
  rw [((II.sum univ fun j => (hc j _ _ (ii (h.e R _))).mul (sg j^2)).co D).2] at this
  --> this : 0 ≤ ∑ i, sg i ^ 2 * (c i * ∫ (x : XX), de R (NR R - EE R) f x)
  simp only [← mul_assoc,← sum_mul] at this
  --> this : 0 ≤ (∑ i, sg i ^ 2 * c i) * ∫ (x : XX), de R (NR R - EE R) f x
  exact nonneg_of_mul_nonneg_right this (sum_pos' (fun j _ => by have := c0 j; positivity) ⟨i,mem_univ _,by simp [sg,c0]⟩)
lemma Uup (R x i) : UU R x = rp i x - VV R (x i) + ∑ j ∈ univ.erase i, ((∑ l ∈ univ.erase i, 1/‖x j-x l‖)/2-VV R (x j)) := by
  simp only [UU,rp,← add_sum_erase _ _ (mem_univ i),sum_sub_distrib,← sum_div,sum_add_distrib,norm_sub_rev _ (x i),sub_self,norm_zero]; /-> ⊢ (1 / 0 + ∑ j ∈ univ.erase i, 1 / ‖x i - x j‖) / 2 - VV R (x i) + ((∑ x_1 ∈ univ.erase i, 1 / ‖x i - x x_1‖ + ∑ x_1 ∈ univ.erase i, ∑ j ∈ univ.erase i, 1 / ‖x x_1 - x j‖) / 2 - ∑ x_1 ∈ univ.erase i, VV R (x x_1)) = 1 / 0 + ∑ j ∈ univ.erase i, 1 / ‖x i - x j‖ - VV R (x i) + ((∑ x_1 ∈ univ.erase i, ∑ j ∈ univ.erase i, 1 / ‖x x_1 - x j‖) / 2 - ∑ x_1 ∈ univ.erase i, VV R (x x_1)) -/ ring
def od (R : Space) (f : XX → ℝ) (i : Fin 16) (x : XX) := 1/2*ki f i x+rp i x*f x^2+ -1*(VV R (x i)*f x^2)
lemma Te.o (h : Te f) (R i) : Integrable (od R f i) := ((((ii (h.k i)).mul _).add (ii (h.r i))).add ((ii (h.v R i)).mul _)).1
lemma lim0 {a b : ℝ} (c : ℝ) (h : ∀ L : ℝ, 1 ≤ L → a ≤ b+c/L) : a ≤ b := by
  simpa using ge_of_tendsto ((Filter.tendsto_id.const_div_atTop c).const_add b) (Filter.eventually_atTop.2 ⟨1,h⟩)
lemma removal (R) (h : Te f) {i} (p : PE i f) : ∫ x, od R f i x ≤ ∫ x, qd R f x := by
  refine lim0 ((∫ x, ki f i x)+16*∫ x, f x^2) fun L hL => ?_
  --> L : ℝ;  hL : 1 ≤ L
  --> ⊢ ∫ (x : XX), od R f i x ≤ (∫ (x : XX), qd R f x) + ((∫ (x : XX), ki f i x) + 16 * ∫ (x : XX), f x ^ 2) / L
  have L0 : 0<L := by linarith
  obtain ⟨r,r0,hr⟩ := h.c.isBounded.exists_pos_norm_le
  --> r : ℝ;  r0 : r > 0;  hr : ∀ x ∈ tsupport f, ‖x‖ ≤ r
  obtain ⟨a,ha⟩ := exists_norm_eq Space (c := 2*r+1) (by linarith)
  --> a : Space;  ha : ‖a‖ = 2 * r + 1
  let A : XX ≃L[ℝ] XX := (LinearEquiv.piCongrRight fun j => LinearEquiv.smulOfNeZero ℝ Space (if j=i then L⁻¹ else 1) (by split_ifs <;> positivity)).toContinuousLinearEquiv
  have hA (x j) : A x j = (if j=i then L⁻¹ else 1) • x j := rfl
  clear_value A
  let v : XX := Pi.single i a
  have e (x j) (n : j ≠ i) : (A x+v) j = x j := by simp [hA,v,n]
  have t : Te fun x => f (A x+v) := Te.lin (f := fun x => f (x+v)) ⟨h.s.comp (by fun_prop),h.c.comp_homeomorph (Homeomorph.addRight v)⟩ A
  have s (x) (z : f (A x+v) ≠ 0) (j) (n : j ≠ i) : ‖x j‖+L ≤ ‖x i‖ := by
    have b (j) := (norm_le_pi_norm _ j).trans (hr _ (subset_tsupport _ z))
    --> b : ∀ (j : Fin 16), ‖(A x + v) j‖ ≤ r
    have b1 := b j; rw [e x j n] at b1
    --> b1 : ‖x j‖ ≤ r
    have b2 := b i; simp [hA,v] at b2
    --> b2 : ‖L⁻¹ • x i + a‖ ≤ r
    have := norm_sub_le (L⁻¹ • x i+a) (L⁻¹ • x i)
    --> this : ‖L⁻¹ • x i + a - L⁻¹ • x i‖ ≤ ‖L⁻¹ • x i + a‖ + ‖L⁻¹ • x i‖
    simp [norm_smul,abs_of_pos L0] at this
    --> this : ‖a‖ ≤ ‖L⁻¹ • x i + a‖ + L⁻¹ * ‖x i‖
    have : r+1 ≤ L⁻¹*‖x i‖ := by linarith
    rw [le_inv_mul_iff₀ L0] at this; /-> this : L * (r + 1) ≤ ‖x i‖ -/ nlinarith
  have q := anti R t (i := i) (fun a b u w n s x => by
    --> ha : ‖a✝‖ = 2 * r + 1;  a b : Fin 16;  u : a ≠ i;  w : b ≠ i;  n : a ≠ b;  s : ↑a < 8 ↔ ↑b < 8
    --> x : Fin 16 → Space  ⊢ f (A (x ∘ ⇑(Equiv.swap a b)) + v) = -f (A x + v)
    rw [← p a b u w n s]; congr 1; funext j
    --> j : Fin 16  ⊢ (A (x ∘ ⇑(Equiv.swap a b)) + v) j = ((A x + v) ∘ ⇑(Equiv.swap a b)) j
    have : Equiv.swap a b j = i ↔ j=i := by clear * - u w; grind
    simp only [Pi.add_apply,Function.comp,hA,v,Pi.single_apply,this]) (fun x z j n => by linarith [s x z j n])
  --> q : 0 ≤ ∫ (x : XX), qd R (fun x => f (A x + v)) x
  obtain ⟨c,c0,hc⟩ := ilin A
  --> c : ℝ;  c0 : 0 < c;  hc : ∀ (f : XX → ℝ) (a : ℝ), II f a → II (fun x => f (A x)) (c * a)
  have tr {g b} (k : II g b) := hc (fun x => g (x+v)) b ⟨k.1.comp_add_right v,(integral_add_right_eq_self _ _).trans k.2⟩
  --> tr : ∀ {g : XX → ℝ} {b : ℝ}, II g b → II (fun x => g (A x + v)) (c * b)
  have := q.trans <| (ii (t.e R _)).le (tr (((ii (h.e R (NR R-EE R))).add ((ii (h.o R i)).mul (-1))).add (((ii (h.k i)).add ((ii h.sq.int).mul 16)).mul L⁻¹))) fun x => by
    --> x : XX
    --> ⊢ de R (NR R - EE R) (fun x => f (A x + v)) x ≤ de R (NR R - EE R) f (A x + v) + -1 * od R f i (A x + v) + L⁻¹ * (ki f i (A x + v) + 16 * f (A x + v) ^ 2)
    have k (j) : ki (fun x => f (A x+v)) j x = (if j=i then L⁻¹ else 1)^2*ki f j (A x+v) := by
      have this (k) : A (ee j k) = (if j=i then L⁻¹ else 1) • ee j k := by
        funext l; rw [hA,Pi.smul_apply]; /-> l : Fin 16  ⊢ (if l = i then L⁻¹ else 1) • ee j k l = (if j = i then L⁻¹ else 1) • ee j k l -/ by_cases u : l=j <;> simp [ee,u]
      simp only [ki,dlin (fun x => f (x+v)),this,map_smul,fderiv_comp_add_right,smul_eq_mul,mul_pow,mul_sum]; /-> ⊢ ∑ x_1, (if j = i then L⁻¹ else 1) ^ 2 * (fderiv ℝ f (A x + v)) (ee j x_1) ^ 2 = ∑ i_1, (if j = i then L⁻¹ else 1) ^ 2 * dd f j i_1 (A x + v) ^ 2 -/ rfl
    have k2 : ∑ j, ki (fun x => f (A x+v)) j x - ∑ j, ki f j (A x+v) = (L⁻¹^2-1)*ki f i (A x+v) := by
      rw [← sum_sub_distrib,Fintype.sum_eq_single i fun j n => by simp [k,n],k,if_pos rfl]; /-> ⊢ L⁻¹ ^ 2 * ki f i (A x + v) - ki f i (A x + v) = (L⁻¹ ^ 2 - 1) * ki f i (A x + v) -/ ring
    have u : UU R x-UU R (A x+v) = rp i x-VV R (x i)-rp i (A x+v)+VV R ((A x+v) i) := by
      rw [Uup R x i,Uup R (A x+v) i]; generalize hy : A x+v = y
      --> y : XX;  hy : A x + v = y
      --> ⊢ rp i x - VV R (x i) + ∑ j ∈ univ.erase i, ((∑ l ∈ univ.erase i, 1 / ‖x j - x l‖) / 2 - VV R (x j)) - (rp i y - VV R (y i) + ∑ j ∈ univ.erase i, ((∑ l ∈ univ.erase i, 1 / ‖y j - y l‖) / 2 - VV R (y j))) = rp i x - VV R (x i) - rp i y + VV R (y i)
      have e' (j) (n : j ∈ univ.erase i) : y j = x j := hy ▸ e x j (ne_of_mem_erase n)
      simp +contextual only [e']; /-> ⊢ … - (rp i y - VV R (y i) + ∑ j ∈ univ.erase i, ((∑ l ∈ univ.erase i, 1 / ‖x j - x l‖) / 2 - VV R (x j))) = … -/ ring
    have v0 : 0 ≤ VV R (x i) := sum_nonneg fun a _ => div_nonneg (Z0 a) (norm_nonneg _)
    have b : rp i x*f (A x+v)^2 ≤ 16*(1/L)*f (A x+v)^2 := by
      by_cases z : f (A x+v)=0
      --> z : f (A x + v) = 0
      · simp [z]
      --> z : ¬f (A x + v) = 0
      gcongr
      --> ⊢ rp i x ≤ 16 * (1 / L)
      refine (sum_le_card_nsmul _ _ (1/L) fun j _ => ?_).trans (by simp)
      --> j : Fin 16;  x✝ : j ∈ univ  ⊢ 1 / ‖x i - x j‖ ≤ 1 / L
      by_cases n : j=i
      --> n : j = i
      · simp [n,L0.le]
      --> n : ¬j = i
      gcongr; /-> ⊢ L ≤ ‖x i - x j‖ -/ linarith [s x z j n,norm_sub_norm_le (x i) (x j)]
    have l : L⁻¹^2/2 ≤ L⁻¹ := by nlinarith [inv_pos.2 L0,inv_le_one_of_one_le₀ hL]
    simp only [de,od]
    --> ⊢ (∑ i, ki (fun x => f (A x + v)) i x) / 2 + (UU R x + (NR R - EE R)) * f (A x + v) ^ 2 ≤ (∑ i, ki f i (A x + v)) / 2 + (UU R (A x + v) + (NR R - EE R)) * f (A x + v) ^ 2 + -1 * (1 / 2 * ki f i (A x + v) + rp i (A x + v) * f (A x + v) ^ 2 + -1 * (VV R ((A x + v) i) * f (A x + v) ^ 2)) + …
    linear_combination k2/2+f (A x+v)^2*u+f (A x+v)^2*v0+b+mul_le_mul_of_nonneg_right l (ki0 f i (A x+v))
  --> this : 0 ≤ c * (((∫ (x : XX), de R (NR R - EE R) f x) + -1 * ∫ (x : XX), od R f i x) + L⁻¹ * ((∫ (x : XX), ki f i x) + 16 * ∫ (x : XX), f x ^ 2))
  linear_combination nonneg_of_mul_nonneg_right this c0
def rf : Space ≃ₗᵢ[ℝ] Space := LinearIsometryEquiv.piLpCongrRight 2 fun k => if k=2 then .neg ℝ else .refl ℝ ℝ
lemma rfa (x k) : rf x k = if k=2 then -x k else x k := by
  simp [rf]; split_ifs <;> rfl
lemma rfv (a b c : ℝ) : rf !₂[a,b,c] = !₂[a,b,-c] := by ext k; /-> k : Fin 3  ⊢ (rf !₂[a, b, c]).ofLp k = !₂[a, b, -c].ofLp k -/ fin_cases k <;> simp [rfa]
lemma refl' {R} (h : (Mo R).IsState f) : EE R ≤ ∫ x, de (rf R) (NR R) f x := by
  let A : XX ≃L[ℝ] XX := .piCongrRight fun _ => rf.toContinuousLinearEquiv
  have hA (x j) : A x j = rf (x j) := rfl
  have m (g : XX → ℝ) : ∫ x, g (A x) = ∫ x, g x := (volume_preserving_pi fun _ : Fin 16 => rf.measurePreserving).integral_comp A.toHomeomorph.measurableEmbedding g
  have t := (ste h).lin A
  --> t : Te fun x => f (A x)
  refine (gle (R := R) ⟨t.s,t.c,fun i j a b x => h.2.2.1 i j a b (A x),(m _).trans h.2.2.2⟩).trans_eq ?_
  --> ⊢ ((Mo R).energy fun x => f (A x)) = ∫ (x : XX), de (rf R) (NR R) f x
  rw [en,← m (de (rf R) _ f)]
  --> ⊢ ∫ (x : XX), de R (NR R) (fun x => f (A x)) x = ∫ (x : XX), de (rf R) (NR R) f (A x)
  have n (a) : nuc (rf R) a = rf (nuc R a) := by unfold nuc; /-> ⊢ (if a = 0 then !₂[-6.248, 31e-3, 0] else if a = 1 then !₂[3.669, -21e-3, 0] else if a = 2 then !₂[-0.548, -95e-3, 0] else if a = 3 then !₂[8.275, 85e-3, 0] else if a = 4 then rf R else !₂[-3.599, -96e-3, 0]) = rf (if a = 0 then !₂[-6.248, 31e-3, 0] else if a = 1 then !₂[3.669, -21e-3, 0] else if a = 2 then !₂[-0.548, -95e-3, 0] else if a = 3 then !₂[8.275, 85e-3, 0] else if a = 4 then R else !₂[-3.599, -96e-3, 0]) -/ split_ifs <;> simp [rfv]
  have e (i k x) : dd (fun x => f (A x)) i k x^2 = dd f i k (A x)^2 := by
    have : A (ee i k) = if k=2 then -ee i k else ee i k := by
      ext j l; rw [hA,rfa]; /-> j : Fin 16;  l : Fin 3  ⊢ (if l = 2 then -(ee i k j).ofLp l else (ee i k j).ofLp l) = ((if k = 2 then -ee i k else ee i k) j).ofLp l -/ by_cases u : j=i <;> fin_cases k <;> fin_cases l <;> simp [ee,u]
    rw [dlin,this]; /-> ⊢ (fderiv ℝ f (A x)) (if k = 2 then -ee i k else ee i k) ^ 2 = dd f i k (A x) ^ 2 -/ split_ifs <;> simp [dd]
  simp only [de,ki,e,UU,rp,VV,hA,n,← map_sub,rf.norm_map]
end
section
variable {f g ψ : XX → ℝ}
def PD (u : Space → ℝ) (k : Fin 3) (d : Space → ℝ) := ContDiff ℝ (⊤ : ℕ∞) u ∧ ∀ y, HasDerivAt (fun t : ℝ => u (y+t • EuclideanSpace.single k 1)) (d y) 0
lemma PD.s {u k d} (h : PD u k d) (i) : Sm fun x => u (x i) := h.1.comp (by fun_prop)
lemma PD.d {u k d} (h : PD u k d) (i j x) : dd (fun x => u (x i)) j k x = if i=j then d (x i) else 0 := by
  refine (dline (h.s i) j k x).unique ?_
  --> ⊢ HasDerivAt (fun t => u ((x + t • ee j k) i)) (if i = j then d (x i) else 0) 0
  split_ifs with e
  --> e : i = j  ⊢ HasDerivAt (fun t => u ((x + t • ee j k) i)) (d (x i)) 0
  · simpa [ee,e] using h.2 (x i)
  --> e : ¬i = j  ⊢ HasDerivAt (fun t => u ((x + t • ee j k) i)) 0 0
  · simpa [ee,e] using hasDerivAt_const (0:ℝ) (u (x i))
lemma PD.m {u k d} (h : PD u k d) (t : Sm f) (i j x) : dd (fun x => u (x i)*f x) j k x = (if i=j then d (x i) else 0)*f x+u (x i)*dd f j k x := by
  rw [dmul (h.s i) t,h.d]
lemma Te.gr {u} {d : Fin 3 → Space → ℝ} (t : Te f) (h : ∀ k, PD u k (d k)) (i) : Integrable fun x => (∑ k, d k (x i)^2)*f x^2 := by
  refine t.sq.ci (continuous_finset_sum _ fun k _ => Continuous.pow ?_ 2)
  --> k : Fin 3;  x✝ : k ∈ univ  ⊢ Continuous fun x => d k (x i)
  exact ((((h k).s i).continuous_fderiv (by simp)).clm_apply (continuous_const (y := ee i k))).congr fun x => ((h k).d i i x).trans (if_pos rfl)
lemma stat {u} {d : Fin 3 → Space → ℝ} (h : ∀ k, PD u k (d k)) {K L : ℝ} (b : ∀ y, u y^2 ≤ K ∧ ∑ k, (u y*d k y)^2 ≤ K) (hL : 0<L) {R} (s : (Mo R).IsState f) :
    ∑ i, ((∫ x, qd R (fun x => u (x i)*f x) x)+ -(1/2)*∫ x, (∑ k, d k (x i)^2)*f x^2) ≤ (16*K+L)*((Mo R).energy f-EE R)+8*K/L := by
  have t := ste s
  --> t : Te f
  let M (x : XX) := 16*K+L-∑ i, u (x i)^2
  have m (x) : L ≤ M x := by
    have := sum_le_card_nsmul univ _ _ fun i _ => (b (x i)).1
    --> this : ∑ i, u (x i) ^ 2 ≤ #univ • K
    simp at this; simp only [M]; /-> this : ∑ i, u (x i) ^ 2 ≤ 16 * K  ⊢ L ≤ 16 * K + L - ∑ i, u (x i) ^ 2 -/ linarith
  have m0 (x) := hL.trans_le (m x)
  --> m0 : ∀ (x : XX), 0 < M x
  have S : Sm fun x => √(M x) := (contDiff_const.sub (ContDiff.sum fun i _ => ((h 0).s i).pow 2)).sqrt fun x => (m0 x).ne'
  have D (i k x) : dd (fun x => √(M x)) i k x = -(u (x i)*d k (x i))/√(M x) := by
    refine ((dline S i k x).unique (((HasDerivAt.fun_sum (u := univ) fun j _ => (dline ((h k).s j) i k x).fun_pow 2).const_sub (16*K+L)).sqrt (m0 _).ne')).trans ?_
    --> ⊢ (-∑ i_1, ↑2 * u ((x + 0 • ee i k) i_1) ^ (2 - 1) * dd (fun x => u (x i_1)) i k x) / (2 * √(16 * K + L - ∑ i_1, u ((x + 0 • ee i k) i_1) ^ 2)) = -(u (x i) * d k (x i)) / √(M x)
    simp [(h k).d,M]; /-> ⊢ -(2 * u (x i) * d k (x i)) / (2 * √(16 * K + L - ∑ x_1, u (x x_1) ^ 2)) = -(u (x i) * d k (x i)) / √(16 * K + L - ∑ i, u (x i) ^ 2) -/ ring
  have q := qpos R (t.mul S) fun i j a b x => by
    --> i j : Fin 16;  a : i ≠ j;  b : ↑i < 8 ↔ ↑j < 8;  x : Fin 16 → Space
    --> ⊢ √(M (x ∘ ⇑(Equiv.swap i j))) * f (x ∘ ⇑(Equiv.swap i j)) = -(√(M x) * f x)
    simp only [s.2.2.1 i j a b x,M,Function.comp_apply,Equiv.sum_comp (Equiv.swap i j) fun i => u (x i)^2,mul_neg]
  --> q : 0 ≤ ∫ (x : XX), qd R (fun x => √(M x) * f x) x
  have := ((II.sum univ fun i => (ii ((t.mul ((h 0).s i)).e R (NR R-EE R))).add ((ii (t.gr h i)).mul (-(1/2)))).add (ii ((t.mul S).e R (NR R-EE R)))).le (((enI s (NR R-EE R)).mul (16*K+L)).add ((st1 s).mul (8*K/L))) fun x => by
    --> x : XX
    --> ⊢ ∑ i, (de R (NR R - EE R) (fun x => u (x i) * f x) x + -(1 / 2) * ((∑ k, d k (x i) ^ 2) * f x ^ 2)) + de R (NR R - EE R) (fun x => √(M x) * f x) x ≤ (16 * K + L) * de R (NR R - EE R) f x + 8 * K / L * f x ^ 2
    have r := Real.sq_sqrt (m0 x).le
    --> r : √(M x) ^ 2 = M x
    have r0 := Real.sqrt_pos.2 (m0 x)
    --> r0 : 0 < √(M x)
    have A (i j) : ki (fun x => u (x i)*f x) j x = u (x i)^2*ki f j x+if i=j then (∑ k, d k (x i)^2)*f x^2+2*(u (x i)*f x*∑ k, d k (x i)*dd f i k x) else 0 := by
      simp only [ki,(h _).m t.s,Fin.sum_univ_three]; split_ifs with e <;> (try subst e) <;> ring
    have B (i) : ki (fun x => √(M x)*f x) i x ≤ √(M x)^2*ki f i x-2*(u (x i)*f x*∑ k, d k (x i)*dd f i k x)+K/L*f x^2 := by
      have : (∑ k, (u (x i)*d k (x i))^2)/√(M x)^2 ≤ K/L := by rw [r]; /-> ⊢ (∑ k, (u (x i) * d k (x i)) ^ 2) / M x ≤ K / L -/ exact div_le_div₀ ((sq_nonneg _).trans (b 0).1) (b _).2 hL (m x)
      grw [← this]
      --> ⊢ ki (fun x => √(M x) * f x) i x ≤ … + (∑ k, (u (x i) * d k (x i)) ^ 2) / √(M x) ^ 2 * f x ^ 2
      simp only [ki,dmul S t.s,D,Fin.sum_univ_three]; apply le_of_eq; field_simp; ring
    have B := sum_le_sum (s := univ) fun i _ => B i
    --> B : ∑ i, ki (fun x => √(M x) * f x) i x ≤ ∑ i, (… + K / L * f x ^ 2)
    simp only [de,A,mul_pow,r,sum_add_distrib,sum_sub_distrib,← sum_div,← mul_sum,← sum_mul,sum_ite_eq,mem_univ,if_true,sum_const,card_univ,Fintype.card_fin,nsmul_eq_mul] at B ⊢
    --> B : ∑ i, ki (fun x => √(M x) * f x) i x ≤ M x * ∑ i, ki f i x - 2 * ∑ i, u (x i) * f x * ∑ k, d k (x i) * dd f i k x + K / L * (↑16 * f x ^ 2)
    --> ⊢ (long)
    simp only [M] at B ⊢
    --> B : ∑ x_1, ki (fun x => √(16 * K + L - ∑ i, u (x i) ^ 2) * f x) x_1 x ≤ (16 * K + L - ∑ i, u (x i) ^ 2) * ∑ i, ki f i x - … + K / L * (↑16 * f x ^ 2)
    --> ⊢ (long)
    push_cast at B
    --> B : … ≤ … + K / L * (16 * f x ^ 2)  ⊢ (long)
    linear_combination B/2
  --> this : ∑ i, ((∫ (x : XX), de R (NR R - EE R) (fun x => u (x i) * f x) x) + -(1 / 2) * ∫ (x : XX), (∑ k, d k (x i) ^ 2) * f x ^ 2) + ∫ (x : XX), de R (NR R - EE R) (fun x => √(M x) * f x) x ≤ (16 * K + L) * ((Mo R).energy f + (NR R - EE R - NR R)) + 8 * K / L * 1
  linarith
lemma null (i) (c : Space) : ∀ᵐ x : XX, x i ≠ c := Measure.ae_eval_ne (fun _ : Fin 16 => (volume : Measure Space)) i c
lemma null2 : ∀ᵐ x : XX, ∀ i j, i ≠ j → x i ≠ x j := by
  simp only [ae_all_iff]; intro i j n
  --> i j : Fin 16;  n : i ≠ j  ⊢ ∀ᵐ (a : XX), a i ≠ a j
  rw [ae_iff]
  --> ⊢ volume {a | ¬a i ≠ a j} = 0
  refine measure_mono_null (fun x h => ?_) (Measure.addHaar_submodule volume (LinearMap.eqLocus (LinearMap.proj i : XX →ₗ[ℝ] Space) (LinearMap.proj j)) fun h => ?_)
  --> x : XX;  h : x ∈ {a | ¬a i ≠ a j}  ⊢ x ∈ ↑((LinearMap.proj i).eqLocus (LinearMap.proj j))
  · simpa using h
  --> h : (LinearMap.proj i).eqLocus (LinearMap.proj j) = ⊤  ⊢ False
  have := Submodule.eq_top_iff'.1 h (ee j 0)
  --> this : ee j 0 ∈ (LinearMap.proj i).eqLocus (LinearMap.proj j)
  simp [ee,n,eq_comm] at this
def hw (a : ℕ) : ℝ := (ZZ a+if a=4 then 100 else 0)/400000
theorem core {u : Space → ℝ} {d G e : Fin 3 → Space → ℝ} (h : ∀ k, PD u k (d k)) (hG : ∀ k, PD (G k) k (e k))
    (b : ∃ K, ∀ y, u y^2 ≤ K ∧ ∑ k, (u y*d k y)^2 ≤ K) (R Q : Space) (B : ℝ) (ne : ∃ f, (Mo R).IsState f)
    (H : ∀ x : XX, (∀ i j, i ≠ j → x i ≠ x j) → (∀ i, x i ≠ Q) → (∀ i, x i ≠ rf Q) →
      ∑ i, (1/‖x i-R‖-(1/‖x i-Q‖+1/‖x i-rf Q‖)/2+u (x i)^2*(VV R (x i)-∑ a ∈ range 6, hw a/‖x i-nuc R a‖^2)
       +∑ k, (d k (x i)^2/2+G k (x i)*d k (x i)/2+0.5013*G k (x i)^2-u (x i)*e k (x i)/2) - u (x i)^2*rp i x) ≤ B) : EE Q-EE R ≤ B+NR Q-NR R := by
  obtain ⟨K,b⟩ := b
  --> K : ℝ;  b : ∀ (y : Space), u y ^ 2 ≤ K ∧ ∑ k, (u y * d k y) ^ 2 ≤ K
  have K0 := (sq_nonneg _).trans (b 0).1
  --> K0 : 0 ≤ K
  refine lim0 (8*K+1) fun L hL => ?_
  --> L : ℝ;  hL : 1 ≤ L  ⊢ EE Q - EE R ≤ B + NR Q - NR R + (8 * K + 1) / L
  have L0 : 0<L := by linarith
  obtain ⟨_,⟨f,s,rfl⟩,lt⟩ := exists_lt_of_csInf_lt (Set.Nonempty.image (Mo R).energy (s := {f | (Mo R).IsState f}) ne) (lt_add_of_pos_right (EE R) (show 0<1/L/(16*K+L+1) by positivity))
  --> f : (Fin 16 → Space) → ℝ;  s : f ∈ {f | (Mo R).IsState f}
  --> lt : (Mo R).energy f < EE R + 1 / L / (16 * K + L + 1)
  rw [← sub_lt_iff_lt_add',lt_div_iff₀ (by positivity)] at lt
  --> lt : ((Mo R).energy f - EE R) * (16 * K + L + 1) < 1 / L
  have t := ste s
  --> t : Te f
  have T (i) := t.mul ((h 0).s i)
  --> T : ∀ (i : Fin 16), Te fun x => u (x i) * f x
  have S := stat h b L0 s
  --> S : ∑ i, ((∫ (x : XX), qd R (fun x => u (x i) * f x) x) + -(1 / 2) * ∫ (x : XX), (∑ k, d k (x i) ^ 2) * f x ^ 2) ≤ (16 * K + L) * ((Mo R).energy f - EE R) + 8 * K / L
  have Ha (i a) := hardy (T i) (rl1 i (nuc R a))
  --> Ha : ∀ (i : Fin 16) (a : ℕ), Integrable (fun x => 1 / ‖x i - nuc R a‖ ^ 2 * (u (x i) * f x) ^ 2) volume ∧ ∫ (x : XX), 1 / ‖x i - nuc R a‖ ^ 2 * (u (x i) * f x) ^ 2 ≤ 4 * ∫ (x : XX), ki (fun x => u (x i) * f x) i x
  have J (i) := ((((ii ((T i).o R i)).add ((ii (t.gr h i)).mul (-(1/2)))).add ((ii ((T i).k i)).mul (-0.00117))).add (II.sum (range 6) fun a => (ii (Ha i a).1).mul (hw a))).add ((II.sum univ fun k => ((t.mul (T i).s).mul ((hG k).s i)).z i k).mul (1/2))
  have M := (((ii (t.e Q (NR Q))).add (ii (t.e (rf Q) (NR Q)))).mul (1/2)).ae ((enI s (B+NR Q)).add (II.sum univ J)) (by
    --> ⊢ ∀ᵐ (x : XX), 1 / 2 * (de Q (NR Q) f x + de (rf Q) (NR Q) f x) ≤ de R (B + NR Q) f x + ∑ i, (od R (fun x => u (x i) * f x) i x + -(1 / 2) * ((∑ k, d k (x i) ^ 2) * f x ^ 2) + -117e-5 * ki (fun x => u (x i) * f x) i x + ∑ i_1 ∈ range 6, hw i_1 * (1 / ‖x i - nuc R i_1‖ ^ 2 * (u (x i) * f x) ^ 2) + 1 / 2 * ∑ i_1, dd (fun x => G i_1 (x i) * (u (x i) * f x * f x)) i i_1 x)
    filter_upwards [null2,ae_all_iff.2 fun i => null i Q,ae_all_iff.2 fun i => null i (rf Q)] with x a b c
    --> x : XX;  a : ∀ (i j : Fin 16), i ≠ j → x i ≠ x j;  b : ∀ (i : Fin 16), x i ≠ Q
    --> c : ∀ (i : Fin 16), x i ≠ rf Q
    have H := mul_le_mul_of_nonneg_right (H x a b c) (sq_nonneg (f x))
    --> H : (∑ i, …) * f x ^ 2 ≤ B * f x ^ 2
    have k {A B C D F : ℝ} (h : A ≤ B) (k : C-D+B-A ≤ F) : C ≤ D+F := by linarith
    refine k H ?_
    --> ⊢ … - de R (B + NR Q) f x + B * f x ^ 2 - (∑ i, (1 / ‖x i - R‖ - (1 / ‖x i - Q‖ + 1 / ‖x i - rf Q‖) / 2 + u (x i) ^ 2 * (VV R (x i) - ∑ a ∈ range 6, hw a / ‖x i - nuc R a‖ ^ 2) + ∑ k, (d k (x i) ^ 2 / 2 + G k (x i) * d k (x i) / 2 + 0.5013 * G k (x i) ^ 2 - u (x i) * e k (x i) / 2) - u (x i) ^ 2 * rp i x)) * f x ^ 2 ≤ …
    have : 1/2*(de Q (NR Q) f x+de (rf Q) (NR Q) f x)-de R (B+NR Q) f x+B*f x^2 = (∑ i, (1/‖x i-R‖-(1/‖x i-Q‖+1/‖x i-rf Q‖)/2))*f x^2 := by
      have v (Q y) : VV Q y = VV 0 y-1/‖y-0‖+1/‖y-Q‖ := by simp [VV,sum_range_succ,nuc,ZZ]; /-> ⊢ 4 / ‖y - !₂[-6.248, 31e-3, 0]‖ + 4 / ‖y - !₂[3.669, -21e-3, 0]‖ + 4 / ‖y - !₂[-0.548, -95e-3, 0]‖ + 3 / ‖y - !₂[8.275, 85e-3, 0]‖ + ‖y - Q‖⁻¹ + ‖y - !₂[-3.599, -96e-3, 0]‖⁻¹ = 4 / ‖y - !₂[-6.248, 31e-3, 0]‖ + 4 / ‖y - !₂[3.669, -21e-3, 0]‖ + 4 / ‖y - !₂[-0.548, -95e-3, 0]‖ + 3 / ‖y - !₂[8.275, 85e-3, 0]‖ + ‖y‖⁻¹ + ‖y - !₂[-3.599, -96e-3, 0]‖⁻¹ - ‖y‖⁻¹ + ‖y - Q‖⁻¹ -/ ring
      simp only [de,UU,v Q,v R,v (rf Q),sum_add_distrib,sum_sub_distrib,← sum_div]; ring
    rw [this,← sub_mul,← sum_sub_distrib,sum_mul]
    --> ⊢ ∑ i, (… - (1 / ‖x i - R‖ - (1 / ‖x i - Q‖ + 1 / ‖x i - rf Q‖) / 2 + … + … - u (x i) ^ 2 * rp i x)) * f x ^ 2 ≤ …
    refine sum_le_sum fun i _ => ?_
    --> i : Fin 16;  x✝ : i ∈ univ  ⊢ (long)
    simp only [od,ki,(hG _).m ((T i).s.mul t.s),dmul (T i).s t.s]
    --> ⊢ … ≤ 1 / 2 * ∑ k, dd (fun x => u (x i) * f x) i k x ^ 2 + rp i x * (u (x i) * f x) ^ 2 + -1 * (VV R (x i) * (u (x i) * f x) ^ 2) + … + -117e-5 * ∑ k, dd (fun x => u (x i) * f x) i k x ^ 2 + … + 1 / 2 * ∑ x_1, ((if True then e x_1 (x i) else 0) * (u (x i) * f x * f x) + G x_1 (x i) * (dd (fun x => u (x i) * f x) i x_1 x * f x + u (x i) * f x * dd f i x_1 x))
    simp only [(h _).m t.s,if_true,Fin.sum_univ_three,sum_range_succ,sum_range_zero]
    have q (a b : ℝ) : 0 ≤ 0.49883*a^2+a*b+0.5013*b^2 := by nlinarith [sq_nonneg (a+1.00234*b),sq_nonneg (a+1.0024*b),sq_nonneg b,sq_nonneg (0.49883*a+b/2)]
    have q (k) := q (d k (x i)*f x+u (x i)*dd f i k x) (G k (x i)*f x)
    --> q : ∀ (k : Fin 3), 0 ≤ 0.49883 * (d k (x i) * f x + u (x i) * dd f i k x) ^ 2 + (d k (x i) * f x + u (x i) * dd f i k x) * (G k (x i) * f x) + 0.5013 * (G k (x i) * f x) ^ 2
    --> ⊢ (long)
    linear_combination q 0+q 1+q 2)
  --> M : 1 / 2 * ((∫ (x : XX), de Q (NR Q) f x) + ∫ (x : XX), de (rf Q) (NR Q) f x) ≤ (Mo R).energy f + (B + NR Q - NR R) + ∑ i, (((((∫ (x : XX), od R (fun x => u (x i) * f x) i x) + -(1 / 2) * ∫ (x : XX), (∑ k, d k (x i) ^ 2) * f x ^ 2) + -117e-5 * ∫ (x : XX), ki (fun x => u (x i) * f x) i x) + ∑ i_1 ∈ range 6, hw i_1 * ∫ (x : XX), 1 / ‖x i - nuc R i_1‖ ^ 2 * (u (x i) * f x) ^ 2) + 1 / 2 * ∑ i, 0)
  rw [← sub_le_iff_le_add'] at M
  --> M : … - ((Mo R).energy f + (B + NR Q - NR R)) ≤ …
  have N := M.trans (le_trans (sum_le_sum fun i _ => by
    --> i : Fin 16;  x✝ : i ∈ univ
    --> ⊢ ((((∫ (x : XX), od R (fun x => u (x i) * f x) i x) + -(1 / 2) * ∫ (x : XX), (∑ k, d k (x i) ^ 2) * f x ^ 2) + -117e-5 * ∫ (x : XX), ki (fun x => u (x i) * f x) i x) + ∑ i_1 ∈ range 6, hw i_1 * ∫ (x : XX), 1 / ‖x i - nuc R i_1‖ ^ 2 * (u (x i) * f x) ^ 2) + 1 / 2 * ∑ i, 0 ≤ (∫ (x : XX), qd R (fun x => u (x i) * f x) x) + -(1 / 2) * ∫ (x : XX), (∑ k, d k (x i) ^ 2) * f x ^ 2
    have r := removal R (T i) (i := i) fun a b u v n e x => by simp [s.2.2.1 a b n e x,Equiv.swap_apply_of_ne_of_ne u.symm v.symm]
    --> r : ∫ (x : XX), od R (fun x => u (x i) * f x) i x ≤ ∫ (x : XX), qd R (fun x => u (x i) * f x) x
    have := sum_le_sum (s := range 6) fun a _ => mul_le_mul_of_nonneg_left (Ha i a).2 (show 0 ≤ hw a by have := Z0 a; unfold hw; /-> this : 0 ≤ ZZ a  ⊢ 0 ≤ (ZZ a + if a = 4 then 100 else 0) / 400000 -/ positivity)
    --> this : ∑ i_1 ∈ range 6, hw i_1 * ∫ (x : XX), 1 / ‖x i - nuc R i_1‖ ^ 2 * (u (x i) * f x) ^ 2 ≤ ∑ i_1 ∈ range 6, hw i_1 * (4 * ∫ (x : XX), ki (fun x => u (x i) * f x) i x)
    rw [← sum_mul,show ∑ a ∈ range 6, hw a = 117/400000 by norm_num [sum_range_succ,hw,ZZ]] at this
    --> this : … ≤ 117 / 400000 * …
    rw [sum_const_zero]; linarith) S)
  --> N : 1 / 2 * ((∫ (x : XX), de Q (NR Q) f x) + ∫ (x : XX), de (rf Q) (NR Q) f x) - ((Mo R).energy f + (B + NR Q - NR R)) ≤ (16 * K + L) * ((Mo R).energy f - EE R) + 8 * K / L
  have g := gle (R := Q) s
  --> g : EE Q ≤ (Mo Q).energy f
  rw [en] at g
  --> g : EE Q ≤ ∫ (x : XX), de Q (NR Q) f x
  linear_combination N+g/2+refl' (R := Q) s/2+lt
def ga (a : ℝ) (c y : Space) := Real.exp (-a*‖y-c‖^2)
def ov (p q : ℝ) := √(Real.pi/(p+q))^3
lemma gint {p q : ℝ} (hp : 0<p) (hq : 0<q) (c d) : ∫ z, ga p c z*ga q d z = ov p q*ga (p*q/(p+q)) c d := by
  have this (z) : ga p c z*ga q d z = Real.exp (-(p+q)*‖z-(p+q)⁻¹ • (p • c+q • d)‖^2)*ga (p*q/(p+q)) c d := by
    simp only [ga,← Real.exp_add,ns]; simp; field_simp; ring
  simp only [this,integral_mul_const]
  --> ⊢ (∫ (a : Space), Real.exp (-(p + q) * ‖a - (p + q)⁻¹ • (p • c + q • d)‖ ^ 2)) * ga (p * q / (p + q)) c d = ov p q * ga (p * q / (p + q)) c d
  rw [integral_sub_right_eq_self (fun z : Space => Real.exp (-(p+q)*‖z‖^2)),GaussianFourier.integral_rexp_neg_mul_sq_norm (by positivity),Real.rpow_div_two_eq_sqrt _ (by positivity)]
  --> ⊢ √(Real.pi / (p + q)) ^ ↑(Module.finrank ℝ Space) * ga (p * q / (p + q)) c d = ov p q * ga (p * q / (p + q)) c d
  simp [ov]
lemma gpsd {ι} [Fintype ι] (p w : ι → ℝ) (c : ι → Space) (h : ∀ i, 0<p i) : 0 ≤ ∑ i, ∑ j, w i*w j*(ov (p i) (p j)*ga (p i*p j/(p i+p j)) (c i) (c j)) := by
  have I (i j) : Integrable fun z => w i*w j*(ga (p i) (c i) z*ga (p j) (c j) z) := (Integrable.of_integral_ne_zero (by rw [gint (h i) (h j)]; have := h i; have := h j; unfold ov ga; positivity)).const_mul _
  simp only [← gint (h _) (h _),← integral_const_mul,← integral_finset_sum _ fun j _ => I _ j]
  --> ⊢ 0 ≤ ∑ x, ∫ (a : Space), ∑ i, w x * w i * (ga (p x) (c x) a * ga (p i) (c i) a)
  rw [← integral_finset_sum _ fun i _ => integrable_finset_sum _ fun j _ => I i j]
  --> ⊢ 0 ≤ ∫ (a : Space), ∑ i, ∑ i_1, w i * w i_1 * (ga (p i) (c i) a * ga (p i_1) (c i_1) a)
  refine integral_nonneg fun z => (mul_self_nonneg (∑ i, w i*ga (p i) (c i) z)).trans_eq ?_
  --> z : Space
  --> ⊢ (∑ i, w i * ga (p i) (c i) z) * ∑ i, w i * ga (p i) (c i) z = ∑ i, ∑ i_1, w i * w i_1 * (ga (p i) (c i) z * ga (p i_1) (c i_1) z)
  rw [sum_mul_sum]; /-> ⊢ ∑ i, ∑ j, w i * ga (p i) (c i) z * (w j * ga (p j) (c j) z) = … -/ exact sum_congr rfl fun _ _ => sum_congr rfl fun _ _ => by ring
lemma ons (n) (p w : ℕ → ℝ) (c : ℕ → Space) (h : ∀ i < n, 0<p i) {s : ℝ} (hs : 0<s) (t : Fin 16 → ℝ) (x : XX) :
    2*∑ i, t i*∑ b ∈ range n, w b*ov (p b) s*ga (p b*s/(p b+s)) (c b) (x i) ≤ ov s s*(∑ i, ∑ j, t i*t j*ga (s*s/(s+s)) (x i) (x j))+∑ i ∈ range n, ∑ j ∈ range n, w i*w j*(ov (p i) (p j)*ga (p i*p j/(p i+p j)) (c i) (c j)) := by
  have := gpsd (ι := Fin n ⊕ Fin 16) (Sum.elim (p ·) fun _ => s) (Sum.elim (w ·) (-t ·)) (Sum.elim (c ·) x) (by simp [hs,h])
  simp only [Fintype.sum_sum_type,Sum.elim_inl,Sum.elim_inr,sum_add_distrib] at this
  --> this : 0 ≤ ∑ a₁, ∑ a₁_1, w ↑a₁ * w ↑a₁_1 * (ov (p ↑a₁) (p ↑a₁_1) * ga (p ↑a₁ * p ↑a₁_1 / (p ↑a₁ + p ↑a₁_1)) (c ↑a₁) (c ↑a₁_1)) + ∑ a₂, ∑ a₁, -t a₂ * w ↑a₁ * (ov s (p ↑a₁) * ga (s * p ↑a₁ / (s + p ↑a₁)) (x a₂) (c ↑a₁)) + (∑ a₁, ∑ a₂, w ↑a₁ * -t a₂ * (ov (p ↑a₁) s * ga (p ↑a₁ * s / (p ↑a₁ + s)) (c ↑a₁) (x a₂)) + ∑ a₂, ∑ a₂_1, -t a₂ * -t a₂_1 * (ov s s * ga (s * s / (s + s)) (x a₂) (x a₂_1)))
  rw [sum_comm (γ := Fin n) (α := Fin 16)] at this
  --> this : 0 ≤ … + (∑ y, ∑ x_1, w ↑x_1 * -t y * (ov (p ↑x_1) s * ga (p ↑x_1 * s / (p ↑x_1 + s)) (c ↑x_1) (x y)) + …)
  rw [two_mul]
  --> ⊢ … + ∑ i, t i * ∑ b ∈ range n, w b * ov (p b) s * ga (p b * s / (p b + s)) (c b) (x i) ≤ …
  simp only [sum_range,mul_sum]
  --> ⊢ ∑ x_1, ∑ i, t x_1 * (w ↑i * ov (p ↑i) s * ga (p ↑i * s / (p ↑i + s)) (c ↑i) (x x_1)) + ∑ x_1, ∑ i, t x_1 * (w ↑i * ov (p ↑i) s * ga (p ↑i * s / (p ↑i + s)) (c ↑i) (x x_1)) ≤ ∑ x_1, ∑ i, ov s s * (t x_1 * t i * ga (s * s / (s + s)) (x x_1) (x i)) + ∑ i, ∑ i_1, w ↑i * w ↑i_1 * (ov (p ↑i) (p ↑i_1) * ga (p ↑i * p ↑i_1 / (p ↑i + p ↑i_1)) (c ↑i) (c ↑i_1))
  simp only [neg_mul,mul_neg,neg_neg,sum_neg_distrib] at this
  --> this : 0 ≤ … + -∑ x_1, ∑ x_2, t x_1 * w ↑x_2 * (ov s (p ↑x_2) * ga (s * p ↑x_2 / (s + p ↑x_2)) (x x_1) (c ↑x_2)) + (-∑ x_1, ∑ x_2, w ↑x_2 * t x_1 * (ov (p ↑x_2) s * ga (p ↑x_2 * s / (p ↑x_2 + s)) (c ↑x_2) (x x_1)) + ∑ x_1, ∑ x_2, t x_1 * t x_2 * (ov s s * ga (s * s / (s + s)) (x x_1) (x x_2)))
  have k {a b c d a' b' c' : ℝ} (h : 0 ≤ d+ -a+(-b+c)) (h1 : a=a') (h2 : b=b') (h3 : c=c') : a'+b' ≤ c'+d := by linarith
  refine k this ?_ ?_ ?_ <;> refine sum_congr rfl fun i _ => sum_congr rfl fun j _ => ?_
  --> i : Fin 16;  x✝¹ : i ∈ univ;  j : Fin n;  x✝ : j ∈ univ
  --> ⊢ t i * w ↑j * (ov s (p ↑j) * ga (s * p ↑j / (s + p ↑j)) (x i) (c ↑j)) = t i * (w ↑j * ov (p ↑j) s * ga (p ↑j * s / (p ↑j + s)) (c ↑j) (x i))
  all_goals simp only [ov,ga,norm_sub_rev (c _) (x _),add_comm s (p _),mul_comm s (p _)]; ring
lemma pair (K S : ℕ → ℝ) (h : ∀ s<7, 0 ≤ K s) (k : ∀ r : ℝ, 0<r → ∑ s ∈ range 7, K s*Real.exp (-S s*r^2) ≤ 1/r) (x : XX) (n : ∀ i j, i ≠ j → x i ≠ x j) (u : Fin 16 → ℝ) (t : Fin 16 → ℕ → ℝ) (b : ∀ i s, t i s^2 ≤ u i^2) :
    ∑ s ∈ range 7, K s*∑ i, ∑ j, t i s*t j s*ga (S s) (x i) (x j) ≤ ∑ i, u i^2*rp i x+∑ i, ∑ s ∈ range 7, K s*t i s^2 := by
  have A (i j) : ∑ s ∈ range 7, K s*(t i s*t j s*ga (S s) (x i) (x j)) ≤ (u i^2*(1/‖x i-x j‖)+u j^2*(1/‖x j-x i‖))/2+if i=j then ∑ s ∈ range 7, K s*t i s^2 else 0 := by
    split_ifs with e
    --> e : i = j  ⊢ … ≤ … + ∑ s ∈ range 7, K s * t i s ^ 2
    · simp [e,ga,pow_two]
    --> e : ¬i = j
    --> ⊢ ∑ s ∈ range 7, K s * (t i s * t j s * ga (S s) (x i) (x j)) ≤ (u i ^ 2 * (1 / ‖x i - x j‖) + u j ^ 2 * (1 / ‖x j - x i‖)) / 2 + 0
    have := mul_le_mul_of_nonneg_left (k ‖x j-x i‖ (norm_sub_pos_iff.2 (n i j e).symm)) (show 0 ≤ (u i^2+u j^2)/2 by positivity)
    --> this : (u i ^ 2 + u j ^ 2) / 2 * ∑ s ∈ range 7, K s * Real.exp (-S s * ‖x j - x i‖ ^ 2) ≤ (u i ^ 2 + u j ^ 2) / 2 * (1 / ‖x j - x i‖)
    rw [mul_sum] at this
    --> this : ∑ i_1 ∈ range 7, (u i ^ 2 + u j ^ 2) / 2 * (K i_1 * Real.exp (-S i_1 * ‖x j - x i‖ ^ 2)) ≤ …
    refine le_trans (sum_le_sum fun s hs => ?_) (this.trans_eq (by rw [norm_sub_rev]; /-> ⊢ (u i ^ 2 + u j ^ 2) / 2 * (1 / ‖x i - x j‖) = (u i ^ 2 * (1 / ‖x i - x j‖) + u j ^ 2 * (1 / ‖x i - x j‖)) / 2 + 0 -/ ring))
    --> s : ℕ;  hs : s ∈ range 7  ⊢ … ≤ (u i ^ 2 + u j ^ 2) / 2 * (K s * Real.exp (-S s * ‖x j - x i‖ ^ 2))
    have := h s (mem_range.1 hs)
    --> this : 0 ≤ K s
    rw [mul_left_comm,ga]; refine mul_le_mul_of_nonneg_right ?_ (by positivity)
    --> ⊢ t i s * t j s ≤ (u i ^ 2 + u j ^ 2) / 2
    nlinarith [b i s,b j s,sq_nonneg (t i s-t j s)]
  simp only [rp,mul_sum]; rw [sum_comm]
  --> ⊢ ∑ y, ∑ x_1 ∈ range 7, ∑ i, K x_1 * (t y x_1 * t i x_1 * ga (S x_1) (x y) (x i)) ≤ ∑ i, ∑ i_1, u i ^ 2 * (1 / ‖x i - x i_1‖) + ∑ i, ∑ s ∈ range 7, K s * t i s ^ 2
  refine (sum_le_sum fun i _ => sum_comm.trans_le (sum_le_sum fun j _ => A i j)).trans ?_
  --> ⊢ ∑ i, ∑ i_1, ((u i ^ 2 * (1 / ‖x i - x i_1‖) + u i_1 ^ 2 * (1 / ‖x i_1 - x i‖)) / 2 + if i = i_1 then ∑ s ∈ range 7, K s * t i s ^ 2 else 0) ≤ …
  simp only [sum_add_distrib,← sum_div,sum_ite_eq,mem_univ,if_true]
  --> ⊢ (∑ x_1, ∑ x_2, u x_1 ^ 2 * (1 / ‖x x_1 - x x_2‖) + ∑ x_1, ∑ x_2, u x_2 ^ 2 * (1 / ‖x x_2 - x x_1‖)) / 2 + ∑ x, ∑ s ∈ range 7, K s * t x s ^ 2 ≤ … + ∑ x, ∑ s ∈ range 7, K s * t x s ^ 2
  rw [sum_comm (f := fun i j => u j^2*(1/‖x j-x i‖))]; /-> ⊢ (… + ∑ y, ∑ x_1, u y ^ 2 * (1 / ‖x y - x x_1‖)) / 2 + ∑ x, ∑ s ∈ range 7, K s * t x s ^ 2 ≤ … -/ linarith
end
section
def n1 (f : ℕ → ℝ) : ℝ :=  ((((|(f (1 : ℕ))|) + (|(f (2 : ℕ))|)) + (|(f (3 : ℕ))|)))
def n2 (f : ℕ → ℝ) : ℝ :=  (((((((|(f (4 : ℕ))|) + (|(f (5 : ℕ))|)) + (|(f (6 : ℕ))|)) + (|(f (7 : ℕ))|)) + (|(f (8 : ℕ))|)) + (|(f (9 : ℕ))|)))
def upT (f : ℕ → ℝ) : ℝ :=  (((((f (0 : ℕ)) + (((|(f (1 : ℕ))|) + (|(f (2 : ℕ))|)) + (|(f (3 : ℕ))|))) + ((((((max (f (4 : ℕ)) (0 : ℝ)) + (max (f (5 : ℕ)) (0 : ℝ))) + (max (f (6 : ℕ)) (0 : ℝ))) + (|(f (7 : ℕ))|)) + (|(f (8 : ℕ))|)) + (|(f (9 : ℕ))|))) + (f (10 : ℕ))))
def mulT (f g : ℕ → ℝ) (m : ℕ) : ℝ :=  ((if (m = (0 : ℕ)) then ((f (0 : ℕ)) * (g (0 : ℕ))) else (if (m = (1 : ℕ)) then (((f (0 : ℕ)) * (g (1 : ℕ))) + ((f (1 : ℕ)) * (g (0 : ℕ)))) else (if (m = (2 : ℕ)) then (((f (0 : ℕ)) * (g (2 : ℕ))) + ((f (2 : ℕ)) * (g (0 : ℕ)))) else (if (m = (3 : ℕ)) then (((f (0 : ℕ)) * (g (3 : ℕ))) + ((f (3 : ℕ)) * (g (0 : ℕ)))) else (if (m = (4 : ℕ)) then ((((f (0 : ℕ)) * (g (4 : ℕ))) + ((f (4 : ℕ)) * (g (0 : ℕ)))) + ((f (1 : ℕ)) * (g (1 : ℕ)))) else (if (m = (5 : ℕ)) then ((((f (0 : ℕ)) * (g (5 : ℕ))) + ((f (5 : ℕ)) * (g (0 : ℕ)))) + ((f (2 : ℕ)) * (g (2 : ℕ)))) else (if (m = (6 : ℕ)) then ((((f (0 : ℕ)) * (g (6 : ℕ))) + ((f (6 : ℕ)) * (g (0 : ℕ)))) + ((f (3 : ℕ)) * (g (3 : ℕ)))) else (if (m = (7 : ℕ)) then (((((f (0 : ℕ)) * (g (7 : ℕ))) + ((f (7 : ℕ)) * (g (0 : ℕ)))) + ((f (1 : ℕ)) * (g (2 : ℕ)))) + ((f (2 : ℕ)) * (g (1 : ℕ)))) else (if (m = (8 : ℕ)) then (((((f (0 : ℕ)) * (g (8 : ℕ))) + ((f (8 : ℕ)) * (g (0 : ℕ)))) + ((f (1 : ℕ)) * (g (3 : ℕ)))) + ((f (3 : ℕ)) * (g (1 : ℕ)))) else (if (m = (9 : ℕ)) then (((((f (0 : ℕ)) * (g (9 : ℕ))) + ((f (9 : ℕ)) * (g (0 : ℕ)))) + ((f (2 : ℕ)) * (g (3 : ℕ)))) + ((f (3 : ℕ)) * (g (2 : ℕ)))) else (Numerics.mr (|(f (0 : ℕ))|) (((|(f (1 : ℕ))|) + (|(f (2 : ℕ))|)) + (|(f (3 : ℕ))|)) ((((((|(f (4 : ℕ))|) + (|(f (5 : ℕ))|)) + (|(f (6 : ℕ))|)) + (|(f (7 : ℕ))|)) + (|(f (8 : ℕ))|)) + (|(f (9 : ℕ))|)) (f (10 : ℕ)) (|(g (0 : ℕ))|) (((|(g (1 : ℕ))|) + (|(g (2 : ℕ))|)) + (|(g (3 : ℕ))|)) ((((((|(g (4 : ℕ))|) + (|(g (5 : ℕ))|)) + (|(g (6 : ℕ))|)) + (|(g (7 : ℕ))|)) + (|(g (8 : ℕ))|)) + (|(g (9 : ℕ))|)) (g (10 : ℕ))))))))))))))
def linT (k : ℕ) (A B : ℝ) (f : ℕ → ℝ) (m : ℕ) : ℝ :=  ((if (m = (10 : ℕ)) then (((((((((|(f (4 : ℕ))|) + (|(f (5 : ℕ))|)) + (|(f (6 : ℕ))|)) + (|(f (7 : ℕ))|)) + (|(f (8 : ℕ))|)) + (|(f (9 : ℕ))|)) + (f (10 : ℕ))) * (|B|)) + ((|A|) * (f (10 : ℕ)))) else (if ((Numerics.sh k m) = (9 : ℕ)) then (A * (f m)) else ((A * (f m)) + (B * (f (Numerics.sh k m)))))))
def sqT (f h : ℕ → ℝ) (m : ℕ) : ℝ :=  ((if (m = (0 : ℕ)) then ((((f (0 : ℕ)) * (f (0 : ℕ))) + ((f (1 : ℕ)) * (f (1 : ℕ)))) + ((f (2 : ℕ)) * (f (2 : ℕ)))) else (if (m = (1 : ℕ)) then (((2 : ℝ) * (f (0 : ℕ))) * (h (0 : ℕ))) else (if (m = (2 : ℕ)) then (((2 : ℝ) * (f (1 : ℕ))) * (h (1 : ℕ))) else (if (m = (3 : ℕ)) then (((2 : ℝ) * (f (2 : ℕ))) * (h (2 : ℕ))) else (if (m = (4 : ℕ)) then ((h (0 : ℕ)) * (h (0 : ℕ))) else (if (m = (5 : ℕ)) then ((h (1 : ℕ)) * (h (1 : ℕ))) else (if (m = (6 : ℕ)) then ((h (2 : ℕ)) * (h (2 : ℕ))) else (0 : ℝ)))))))))
def radT (A B C R L NQ : ℝ) (f : ℕ → ℝ) (m : ℕ) : ℝ :=  ((if (m = (0 : ℕ)) then A else (if (m = (1 : ℕ)) then (B * (f (1 : ℕ))) else (if (m = (2 : ℕ)) then (B * (f (2 : ℕ))) else (if (m = (3 : ℕ)) then (B * (f (3 : ℕ))) else (if (m = (4 : ℕ)) then ((B * (f (4 : ℕ))) + ((C * (f (1 : ℕ))) * (f (1 : ℕ)))) else (if (m = (5 : ℕ)) then ((B * (f (5 : ℕ))) + ((C * (f (2 : ℕ))) * (f (2 : ℕ)))) else (if (m = (6 : ℕ)) then ((B * (f (6 : ℕ))) + ((C * (f (3 : ℕ))) * (f (3 : ℕ)))) else (if (m = (7 : ℕ)) then ((((2 : ℝ) * C) * (f (1 : ℕ))) * (f (2 : ℕ))) else (if (m = (8 : ℕ)) then ((((2 : ℝ) * C) * (f (1 : ℕ))) * (f (3 : ℕ))) else (if (m = (9 : ℕ)) then ((((2 : ℝ) * C) * (f (2 : ℕ))) * (f (3 : ℕ))) else (R + ((|C|) * ((((2 : ℝ) * L) + NQ) * NQ))))))))))))))
def p1 (f t : ℕ → ℝ) := f 1*t 0+f 2*t 1+f 3*t 2
def p2 (f t : ℕ → ℝ) := f 4*(t 0*t 0)+f 5*(t 1*t 1)+f 6*(t 2*t 2)+f 7*(t 0*t 1)+f 8*(t 0*t 2)+f 9*(t 1*t 2)
def TM (t f : ℕ → ℝ) (v : ℝ) : Prop := |v-(f 0+p1 f t+p2 f t)| ≤ f 10
def Cu (t : ℕ → ℝ) := ∀ k, |t k| ≤ 1
lemma aa {a b A B : ℝ} (h : |a| ≤ A) (k : |b| ≤ B) : |a+b| ≤ A+B := (abs_add_le _ _).trans (add_le_add h k)
lemma am {a b A B : ℝ} (h : |a| ≤ A) (k : |b| ≤ B) : |a*b| ≤ A*B := by rw [abs_mul]; exact mul_le_mul h k (abs_nonneg _) ((abs_nonneg _).trans h)
lemma ar (a : ℝ) : |a| ≤ |a| := le_rfl
lemma ac {a b A B : ℝ} (h : |a| ≤ A) (e : b=a) (f : A=B) : |b| ≤ B := e ▸ f ▸ h
section
variable {t f g : ℕ → ℝ} {v w : ℝ}
open Numerics
lemma Cu.a (c : Cu t) (a k) : |a*t k| ≤ |a| := by simpa using am (ar a) (c k)
lemma Cu.b (c : Cu t) (a k l) : |a*(t k*t l)| ≤ |a| := by simpa using am (ar a) (am (c k) (c l))
lemma Cu.l (c : Cu t) (f) : |p1 f t| ≤ n1 f := aa (aa (c.a _ _) (c.a _ _)) (c.a _ _)
lemma Cu.q (c : Cu t) (f) : |p2 f t| ≤ n2 f := aa (aa (aa (aa (aa (c.b _ _ _) (c.b _ _ _)) (c.b _ _ _)) (c.b _ _ _)) (c.b _ _ _)) (c.b _ _ _)
lemma TM.eq (h : TM t f v) (e : v=w) : TM t f w := e ▸ h
lemma TM.add (h : TM t f v) (k : TM t g w) : TM t (fun m => f m+g m) (v+w) := ac (aa h k) (by simp only [p1,p2]; ring) rfl
lemma TM.sc (h : TM t f v) (c) : TM t (fun m => cf c m*f m) (c*v) := ac (am (ar c) h) (by simp [p1,p2,cf]; ring) (by simp [cf])
lemma TM.con (c) : TM t (cn c) c := by simp [TM,cn,p1,p2]
lemma TM.sum (n) {f : ℕ → ℕ → ℝ} {v : ℕ → ℝ} (h : ∀ i < n, TM t (f i) (v i)) : TM t (fun m => ∑ i ∈ range n, f i m) (∑ i ∈ range n, v i) := by
  induction n with
  --> h : ∀ i < 0, TM t (f i) (v i)  ⊢ TM t (fun m => ∑ i ∈ range 0, f i m) (∑ i ∈ range 0, v i)
  | zero => simp [TM,p1,p2]
  --> ih : (∀ i < n, TM t (f i) (v i)) → TM t (fun m => ∑ i ∈ range n, f i m) (∑ i ∈ range n, v i)
  --> h : ∀ i < n + 1, TM t (f i) (v i)
  --> ⊢ TM t (fun m => ∑ i ∈ range (n + 1), f i m) (∑ i ∈ range (n + 1), v i)
  | succ n ih => simp only [sum_range_succ]; /-> ⊢ TM t (fun m => ∑ i ∈ range n, f i m + f n m) (∑ i ∈ range n, v i + v n) -/ exact (ih fun i l => h i (by omega)).add (h n (by omega))
lemma Cu.mul (c : Cu t) (h : TM t f v) (k : TM t g w) : TM t (mulT f g) (v*w) := by
  have P (f : ℕ → ℝ) := aa (aa (ar (f 0)) (c.l f)) (c.q f)
  --> P : ∀ (f : ℕ → ℝ), |f 0 + p1 f t + p2 f t| ≤ |f 0| + n1 f + n2 f
  exact ac (aa (aa (aa (am (c.l f) (c.q g)) (am (c.q f) (aa (c.l g) (c.q g)))) (am (P f) k)) (am h (aa (P g) k))) (by simp [p1,p2,mulT]; ring) rfl
lemma Cu.lin (c : Cu t) (h : TM t f v) {k} (l : k<3) (A B) : TM t (linT k A B f) ((A+B*t k)*v) :=
  ac (aa (am (aa (c.q f) h) (c.a B k)) (am (ar A) h)) (by interval_cases k <;> simp [p1,p2,linT,sh] <;> ring) rfl
lemma Cu.up (c : Cu t) (h : TM t f v) : v ≤ upT f := by
  have q (a : ℝ) (k) : a*(t k*t k) ≤ max a 0 := by
    have := le_of_abs_le (am (c k) (c k))
    --> this : t k * t k ≤ 1 * 1
    nlinarith [le_max_left a 0,le_max_right a 0,mul_self_nonneg (t k)]
  have a := le_of_abs_le h
  --> a : v - (f 0 + p1 f t + p2 f t) ≤ f 10
  have b := le_of_abs_le (aa (aa (aa (c.l f) (c.b (f 7) 0 1)) (c.b (f 8) 0 2)) (c.b (f 9) 1 2))
  --> b : p1 f t + f 7 * (t 0 * t 1) + f 8 * (t 0 * t 2) + f 9 * (t 1 * t 2) ≤ n1 f + |f 7| + |f 8| + |f 9|
  simp only [upT,p2,n1] at *; /-> a : v - (f 0 + p1 f t + (f 4 * (t 0 * t 0) + f 5 * (t 1 * t 1) + f 6 * (t 2 * t 2) + f 7 * (t 0 * t 1) + f 8 * (t 0 * t 2) + f 9 * (t 1 * t 2))) ≤ f 10;  b : … ≤ |f 1| + |f 2| + |f 3| + |f 7| + |f 8| + |f 9|  ⊢ v ≤ f 0 + (|f 1| + |f 2| + |f 3|) + (max (f 4) 0 + max (f 5) 0 + max (f 6) 0 + |f 7| + |f 8| + |f 9|) + f 10 -/ linarith [q (f 4) 0,q (f 5) 1,q (f 6) 2]
def sv (y h t : ℕ → ℝ) := (y 0+h 0*t 0)^2+(y 1+h 1*t 1)^2+(y 2+h 2*t 2)^2
def nQ (h : ℕ → ℝ) := h 0*h 0+h 1*h 1+h 2*h 2
lemma sve (y h t) : sv y h t = sqT y h 0+p1 (sqT y h) t+p2 (sqT y h) t := by simp [sv,sqT,p1,p2]; /-> ⊢ (y 0 + h 0 * t 0) ^ 2 + (y 1 + h 1 * t 1) ^ 2 + (y 2 + h 2 * t 2) ^ 2 = y 0 * y 0 + y 1 * y 1 + y 2 * y 2 + (2 * y 0 * h 0 * t 0 + 2 * y 1 * h 1 * t 1 + 2 * y 2 * h 2 * t 2) + (h 0 * h 0 * (t 0 * t 0) + h 1 * h 1 * (t 1 * t 1) + h 2 * h 2 * (t 2 * t 2)) -/ ring
lemma n2e (y h) : n2 (sqT y h) = nQ h := by simp [n2,sqT,nQ]
lemma tsq (y h t) : TM t (sqT y h) (sv y h t) := by rw [TM,sve,sub_self]; /-> ⊢ |0| ≤ sqT y h 10 -/ simp [sqT]
lemma Cu.s1 (c : Cu t) (y h) : |sv y h t-sqT y h 0| ≤ n1 (sqT y h)+nQ h := ac (aa (c.l (sqT y h)) (c.q (sqT y h))) (by rw [sve]; ring) (by rw [n2e])
lemma Cu.s2 (c : Cu t) (y h) : sqT y h 0-n1 (sqT y h) ≤ sv y h t := by
  have : 0 ≤ p2 (sqT y h) t := by simp [p2,sqT,← pow_two]; /-> ⊢ 0 ≤ h 0 ^ 2 * t 0 ^ 2 + h 1 ^ 2 * t 1 ^ 2 + h 2 ^ 2 * t 2 ^ 2 -/ positivity
  rw [sve]; /-> ⊢ sqT y h 0 - n1 (sqT y h) ≤ sqT y h 0 + p1 (sqT y h) t + p2 (sqT y h) t -/ linarith [neg_le_of_abs_le (c.l (sqT y h))]
lemma Cu.rad (c : Cu t) (y h) {A B C R} (k : |v-(A+B*(sv y h t-sqT y h 0)+C*(sv y h t-sqT y h 0)^2)| ≤ R) : TM t (radT A B C R (n1 (sqT y h)) (nQ h) (sqT y h)) v := by
  have l := c.l (sqT y h)
  --> l : |p1 (sqT y h) t| ≤ n1 (sqT y h)
  have q := c.q (sqT y h)
  --> q : |p2 (sqT y h) t| ≤ n2 (sqT y h)
  rw [n2e] at q
  --> q : |p2 (sqT y h) t| ≤ nQ h
  exact ac (aa k (am (ar C) (am (aa (aa l l) q) q))) (by rw [sve]; simp [p1,p2,radT,sqT]; ring) (by rw [← two_mul]; /-> ⊢ R + |C| * ((2 * n1 (sqT y h) + nQ h) * nQ h) = radT A B C R (n1 (sqT y h)) (nQ h) (sqT y h) 10 -/ rfl)
lemma gtay {a s S N L : ℝ} (a0 : 0 ≤ a) (s0 : 0 ≤ s) (h : |s-S| ≤ N) (l : S-L ≤ s) :
    |Real.exp (-a*s)-(ga0 a S N+(-a*ga0 a S N)*(s-S)+(-a*(-a*ga0 a S N)/2)*(s-S)^2)| ≤ gar a S N L (ga0 a S N) := by
  unfold gar ga0; split_ifs with c
  --> c : a * N ≤ 1
  --> ⊢ |Real.exp (-a * s) - (Real.exp (-a * S) + -a * Real.exp (-a * S) * (s - S) + -a * (-a * Real.exp (-a * S)) / 2 * (s - S) ^ 2)| ≤ Real.exp (-a * S) * (a * N) ^ 3 * 2 / 9
  · have b : |-a*(s-S)| ≤ a*N := am (by simp [abs_of_nonneg a0]) h
    have e := Real.exp_bound (b.trans c) (n := 3) (by simp)
    --> e : |Real.exp (-a * (s - S)) - ∑ m ∈ range 3, (-a * (s - S)) ^ m / ↑m.factorial| ≤ |-a * (s - S)| ^ 3 * (↑(Nat.succ 3) / (↑(Nat.factorial 3) * ↑3))
    grw [b] at e
    --> e : … ≤ (a * N) ^ 3 * …
    refine ac (am (Real.abs_exp (-a*S)).le e) ?_ ?_
    --> ⊢ … = Real.exp (-a * S) * (Real.exp (-a * (s - S)) - ∑ m ∈ range 3, (-a * (s - S)) ^ m / ↑m.factorial)
    · rw [show -a*s = -a*S+ -a*(s-S) by ring,Real.exp_add]; simp [sum_range_succ]; /-> ⊢ Real.exp (-(a * S)) * Real.exp (-(a * (s - S))) - (Real.exp (-(a * S)) + -(a * Real.exp (-(a * S)) * (s - S)) + a * (a * Real.exp (-(a * S))) / 2 * (s - S) ^ 2) = Real.exp (-(a * S)) * (Real.exp (-(a * (s - S))) - (1 + -(a * (s - S)) + (a * (s - S)) ^ 2 / 2)) -/ ring
    --> ⊢ Real.exp (-a * S) * ((a * N) ^ 3 * (↑(Nat.succ 3) / (↑(Nat.factorial 3) * ↑3))) = …
    · norm_num [Nat.factorial]; /-> ⊢ Real.exp (-(a * S)) * ((a * N) ^ 3 * (2 / 9)) = Real.exp (-(a * S)) * (a * N) ^ 3 * 2 / 9 -/ ring
  --> c : ¬a * N ≤ 1
  --> ⊢ |Real.exp (-a * s) - (0 + -a * 0 * (s - S) + -a * (-a * 0) / 2 * (s - S) ^ 2)| ≤ Real.exp (-a * max (S - L) 0)
  · simp; gcongr; /-> ⊢ max (S - L) 0 ≤ s -/ exact max_le l s0
lemma capm {a b} (h : a ≤ b) : cap b ≤ cap a := by unfold cap; /-> ⊢ 1 / √(max b 1e-10) ≤ 1 / √(max a 1e-10) -/ gcongr
lemma ctay {s S N L : ℝ} (h : |s-S| ≤ N) (l : S-L ≤ s) : |cap s-(ca S N L 0+ca S N L 1*(s-S)+ca S N L 2*(s-S)^2)| ≤ ca S N L 3 := by
  obtain ⟨h1,h2⟩ := abs_le.1 h
  --> h1 : -N ≤ s - S;  h2 : s - S ≤ N
  by_cases c : 4*N ≤ S ∧ 0.0000000001 ≤ S-L
  --> c : 4 * N ≤ S ∧ 1e-10 ≤ S - L
  · simp only [ca,if_pos c]; rw [cap,max_eq_left (c.2.trans l)]
    obtain ⟨c,d⟩ := c
    --> c : 4 * N ≤ S;  d : 1e-10 ≤ S - L  ⊢ (long)
    obtain ⟨r,r0,rfl⟩ : ∃ r, 0<r ∧ r^2=s := ⟨√s,Real.sqrt_pos.2 (by linarith),Real.sq_sqrt (by linarith)⟩
    obtain ⟨R,R0,rfl⟩ : ∃ r, 0<r ∧ r^2=S := ⟨√S,Real.sqrt_pos.2 (by linarith),Real.sq_sqrt (by linarith)⟩
    rw [Real.sqrt_sq r0.le,Real.sqrt_sq R0.le]
    have : 5/6*R ≤ r := by nlinarith
    have b : |-((3*r^2+9*r*R+8*R^2)/(8*r*R^5*(r+R)^3))| ≤ 1/(2*R^7) := by
      rw [abs_neg,abs_of_pos (by positivity),div_le_div_iff₀ (by positivity) (by positivity)]
      --> ⊢ (3 * r ^ 2 + 9 * r * R + 8 * R ^ 2) * (2 * R ^ 7) ≤ 1 * (8 * r * R ^ 5 * (r + R) ^ 3)
      obtain ⟨e,e0,rfl⟩ := exists_nonneg_add_of_le this
      --> e : ℝ;  e0 : 0 ≤ e;  r0 : 0 < 5 / 6 * R + e;  h : |(5 / 6 * R + e) ^ 2 - R ^ 2| ≤ N
      --> l : R ^ 2 - L ≤ (5 / 6 * R + e) ^ 2;  h1 : -N ≤ (5 / 6 * R + e) ^ 2 - R ^ 2
      --> h2 : (5 / 6 * R + e) ^ 2 - R ^ 2 ≤ N;  this : 5 / 6 * R ≤ 5 / 6 * R + e
      --> ⊢ (3 * (5 / 6 * R + e) ^ 2 + 9 * (5 / 6 * R + e) * R + 8 * R ^ 2) * (2 * R ^ 7) ≤ 1 * (8 * (5 / 6 * R + e) * R ^ 5 * (5 / 6 * R + e + R) ^ 3)
      rw [← sub_nonneg]; ring_nf; /-> ⊢ 0 ≤ R ^ 5 * e ^ 4 * 8 + R ^ 6 * e ^ 3 * (152 / 3) + R ^ 7 * e ^ 2 * (334 / 3) + R ^ 8 * e * (2390 / 27) + R ^ 9 * (479 / 81) -/ positivity
    exact ac (am (am (am h h) h) b) (by simp; field_simp; ring) (by simp; /-> ⊢ N * N * N * ((R ^ 7)⁻¹ * 2⁻¹) = N ^ 3 / (2 * R ^ 7) -/ ring)
  --> c : ¬(4 * N ≤ S ∧ 1e-10 ≤ S - L)
  · simp only [ca,if_neg c]; simp [abs_le]
    --> ⊢ (cap (S - L) + cap (S + N)) / 2 ≤ cap s + (cap (S - L) - cap (S + N)) / 2 ∧ cap s ≤ (cap (S - L) - cap (S + N)) / 2 + (cap (S - L) + cap (S + N)) / 2
    constructor <;> linarith [capm l,capm (show s ≤ S+N by linarith)]
lemma Cu.gau (c : Cu t) (y h) {a : ℝ} (a0 : 0 ≤ a) :
    let S := sqT y h; let L := n1 S; let G := ga0 a (S 0) (L+nQ h)
    TM t (radT G (-a*G) (-a*(-a*G)/2) (gar a (S 0) (L+nQ h) L G) L (nQ h) S) (Real.exp (-a*sv y h t)) :=
  c.rad y h (gtay a0 (by unfold sv; positivity) (c.s1 y h) (c.s2 y h))
end
attribute [irreducible] TM
end
section
open Numerics
def vec (f : ℕ → ℝ) : Space := !₂[f 0,f 1,f 2]
def cr (y : Space) (k : ℕ) : ℝ := if k=0 then y 0 else if k=1 then y 1 else y 2
def sn (c : ℕ → ℝ) (y : Space) := ‖y-vec c‖^2
lemma sne (c y) : sn c y = (cr y 0-c 0)^2+(cr y 1-c 1)^2+(cr y 2-c 2)^2 := by simp [sn,ns,vec,cr]
def gg (z f b : ℕ) (y : Space) := Real.exp (-ex z f b*sn (par z f b) y)
def fu (z : ℕ) (y : Space) := ∑ b ∈ range (nb z 0), par z 0 b 4*gg z 0 b y
def fd (z k : ℕ) (y : Space) := ∑ b ∈ range (nb z 0), (-2*par z 0 b 3*par z 0 b 4*(cr y k-par z 0 b k))*gg z 0 b y
def fg (z b k : ℕ) (y : Space) := (par z 1 b (k+5)+par z 1 b 4*(cr y k-par z 1 b k))*gg z 1 b y
def fG (z k : ℕ) (y : Space) := ∑ b ∈ range (nb z 1), fg z b k y
def fe (z k : ℕ) (y : Space) := ∑ b ∈ range (nb z 1), par z 1 b 4*gg z 1 b y+∑ b ∈ range (nb z 1), (-2*par z 1 b 3*(cr y k-par z 1 b k))*fg z b k y
def fF (z s : ℕ) (y : Space) := ∑ b ∈ range (nb z (s+2)), co z s b*gg z (s+2) b y
def uc (z a : ℕ) (y : Space) := cap (sn (nx z a) y)
def fK (z : ℕ) (y : Space) := ∑ k ∈ range 3, (fd z k y^2/2+fG z k y*fd z k y/2+0.5013*fG z k y^2-fu z y*fe z k y/2)
def Good (z : ℕ) (y : Space) := (0.0000000001 ≤ sn (nx z 4) y ∨ 0.1 ≤ fu z y) ∧ ∃ la ka : ℕ → ℝ, (∀ s, |la s| ≤ 1) ∧ (∀ q, 0 ≤ ka q) ∧
  uc z 4 y*(∑ q ∈ range 2, (2-3*ka q+ka q^3*(1+uc z 4 y^2*(sn (nx z (q+6)) y-sn (nx z 4) y)))/4)+fu z y^2*∑ a ∈ range 6, zz a*uc z a y+fK z y
  +∑ s ∈ range 7, (KK s*(la s*fu z y)^2-2*(la s*fu z y*fF z s y)) ≤ mu z
def Bx (i : ℕ) (y : Space) := ∀ k<3, |cr y k-cen k i| ≤ wid k i
lemma cellok (z i y) (hp : ∀ f<9, ∀ b < nb z f, 0 ≤ ex z f b) (bx : Bx i y) (H : cell z i<0) : Good z y := by
  obtain ⟨t,c,ht⟩ : ∃ t, Cu t ∧ ∀ k<3, cr y k = cen k i+wid k i*t k := by
    refine ⟨fun k => if k<3 then (cr y k-cen k i)/wid k i else 0,fun k => ?_,fun k l => ?_⟩
    --> k : ℕ  ⊢ |(fun k => if k < 3 then (cr y k - cen k i) / wid k i else 0) k| ≤ 1
    · dsimp only; split_ifs with l
      --> l : k < 3  ⊢ |(cr y k - cen k i) / wid k i| ≤ 1
      · rw [abs_div]; /-> ⊢ |cr y k - cen k i| / |wid k i| ≤ 1 -/ exact div_le_one_of_le₀ ((bx k l).trans (le_abs_self _)) (abs_nonneg _)
      --> l : ¬k < 3  ⊢ |0| ≤ 1
      · simp
    --> k : ℕ;  l : k < 3
    --> ⊢ cr y k = cen k i + wid k i * (fun k => if k < 3 then (cr y k - cen k i) / wid k i else 0) k
    · have := bx k l
      --> this : |cr y k - cen k i| ≤ wid k i
      simp only [if_pos l]; by_cases e : wid k i=0
      --> e : wid k i = 0  ⊢ cr y k = cen k i + wid k i * ((cr y k - cen k i) / wid k i)
      · simp [e] at this ⊢; /-> this : cr y k - cen k i = 0  ⊢ cr y k = cen k i -/ linarith
      --> e : ¬wid k i = 0  ⊢ cr y k = cen k i + wid k i * ((cr y k - cen k i) / wid k i)
      · field_simp; /-> ⊢ cr y k = cen k i + (cr y k - cen k i) -/ ring
  have se (p : ℕ → ℝ) : sv (fun k => cen k i-p k) (fun k => wid k i) t = sn p y := by
    rw [sne,ht 0 (by simp),ht 1 (by simp),ht 2 (by simp),sv]; /-> ⊢ (cen 0 i - p 0 + wid 0 i * t 0) ^ 2 + (cen 1 i - p 1 + wid 1 i * t 1) ^ 2 + (cen 2 i - p 2 + wid 2 i * t 2) ^ 2 = (cen 0 i + wid 0 i * t 0 - p 0) ^ 2 + (cen 1 i + wid 1 i * t 1 - p 1) ^ 2 + (cen 2 i + wid 2 i * t 2 - p 2) ^ 2 -/ ring
  have gE (f) (l : f<9) (b) (m : b < nb z f) := TM.eq (w := gg z f b y) (c.gau (fun k => cen k i-par z f b k) (fun k => wid k i) (hp f l b m)) (by rw [se]; /-> f : ℕ;  l : f < 9;  b : ℕ;  m : b < nb z f  ⊢ Real.exp (-ex z f b * sn (par z f b) y) = gg z f b y -/ rfl)
  delta cell at H
  extract_lets -merge h nq y0 S0 N0 A0 B0 C0 E0 y1 S1 N1 A1 B1 C1 E1 y2 S2 N2 A2 B2 C2 E2 X q0 a0 b0 D a1 b1 g G a2 b2 e0 e F la y3 S3 N3 A3 U V T DG U2 ka L W R Xn at H
  --> h : ℕ → ℝ;  nq : ℝ;  y0 S0 : ℕ → ℕ → ℝ;  N0 A0 B0 C0 : ℕ → ℝ;  E0 y1 S1 : ℕ → ℕ → ℝ
  --> N1 A1 B1 C1 : ℕ → ℝ;  E1 : ℕ → ℕ → ℝ;  y2 S2 : ℕ → ℕ → ℕ → ℝ;  N2 A2 B2 C2 : ℕ → ℕ → ℝ
  --> E2 : ℕ → ℕ → ℕ → ℝ;  X q0 : ℕ → ℝ;  a0 b0 D a1 b1 : ℕ → ℕ → ℝ;  g : ℕ → ℕ → ℕ → ℝ
  --> G a2 b2 : ℕ → ℕ → ℝ;  e0 : ℕ → ℝ;  e F : ℕ → ℕ → ℝ;  la : ℕ → ℝ;  y3 S3 : ℕ → ℕ → ℝ;  N3 : ℕ → ℝ
  --> A3 U : ℕ → ℕ → ℝ;  V T : ℕ → ℝ;  DG : ℕ → ℕ → ℝ;  U2 ka L W R Xn : ℕ → ℝ
  --> H : max (R 0 + (|R 1| + |R 2| + |R 3|) + (max (R 4) 0 + max (R 5) 0 + max (R 6) 0 + |R 7| + |R 8| + |R 9|) + R 10 - mu z) (min (1e-10 - (S3 4 0 - N3 4)) (Xn 0 + (|Xn 1| + |Xn 2| + |Xn 3|) + (max (Xn 4) 0 + max (Xn 5) 0 + max (Xn 6) 0 + |Xn 7| + |Xn 8| + |Xn 9|) + Xn 10 + 0.1)) < 0
  have h0 (b l) : TM t (E0 b) _ := gE 0 (by simp) b l
  --> h0 : ∀ b < nb z 0, TM t (E0 b) (gg z 0 b y)
  have h1 (b l) : TM t (E1 b) _ := gE 1 (by simp) b l
  --> h1 : ∀ b < nb z 1, TM t (E1 b) (gg z 1 b y)
  have h2 (s) (m : s<7) (b l) : TM t (E2 s b) _ := gE (s+2) (by omega) b l
  --> h2 : ∀ s < 7, ∀ b < nb z (s + 2), TM t (E2 s b) (gg z (s + 2) b y)
  have hS (a) : TM t (S3 a) (sn (nx z a) y) := (tsq (y3 a) h t).eq (se _)
  have hU (a) : TM t (U a) (uc z a y) := (c.rad (y3 a) h (ctay (c.s1 (y3 a) h) (c.s2 (y3 a) h))).eq (congrArg cap (se _))
  have lo : S3 4 0-N3 4 ≤ _ := (c.s2 (y3 4) h).trans_eq (se (nx z 4))
  --> lo : S3 4 0 - N3 4 ≤ sn (nx z 4) y
  have hX : TM t X (fu z y) := TM.sum _ fun b l => (h0 b l).sc _
  have hD (k) (m : k<3) : TM t (D k) (fd z k y) := TM.sum _ fun b l => (c.lin (h0 b l) m (a0 b k) (b0 b k)).eq (by simp only [a0,b0,q0,y0,h,ht k m]; /-> k : ℕ;  m : k < 3;  b : ℕ;  l : b < nb z 0  ⊢ (-2 * par z 0 b 3 * par z 0 b 4 * (cen k i - par z 0 b k) + -2 * par z 0 b 3 * par z 0 b 4 * wid k i * t k) * gg z 0 b y = -2 * par z 0 b 3 * par z 0 b 4 * (cen k i + wid k i * t k - par z 0 b k) * gg z 0 b y -/ ring)
  have hg (k) (m : k<3) (b l) : TM t (g b k) (fg z b k y) := (c.lin (h1 b l) m (a1 b k) (b1 b k)).eq (by simp only [fg,a1,b1,y1,h,ht k m]; /-> k : ℕ;  m : k < 3;  b : ℕ;  l : b < nb z 1  ⊢ (par z 1 b (k + 5) + par z 1 b 4 * (cen k i - par z 1 b k) + par z 1 b 4 * wid k i * t k) * gg z 1 b y = (par z 1 b (k + 5) + par z 1 b 4 * (cen k i + wid k i * t k - par z 1 b k)) * gg z 1 b y -/ ring)
  have hG (k m) : TM t (G k) (fG z k y) := TM.sum _ (hg k m)
  have he0 : TM t e0 _ := TM.sum _ fun b l => (h1 b l).sc (par z 1 b 4)
  --> he0 : TM t e0 (∑ i ∈ range (nb z 1), par z 1 i 4 * gg z 1 i y)
  have he (k) (m : k<3) : TM t (e k) (fe z k y) := he0.add (TM.sum _ fun b l => (c.lin (hg k m b l) m (a2 b k) (b2 b k)).eq (by simp only [a2,b2,y1,h,ht k m]; /-> k : ℕ;  m : k < 3;  b : ℕ;  l : b < nb z 1  ⊢ (-2 * par z 1 b 3 * (cen k i - par z 1 b k) + -2 * par z 1 b 3 * wid k i * t k) * fg z b k y = -2 * par z 1 b 3 * (cen k i + wid k i * t k - par z 1 b k) * fg z b k y -/ ring))
  have hF (s m) : TM t (F s) (fF z s y) := TM.sum _ fun b l => (h2 s m b l).sc _
  have hV : TM t V _ := (TM.sum 6 fun a _ => (hU a).sc (zz a)).add (TM.con (∑ s ∈ range 7, KK s*la s^2))
  --> hV : TM t V (∑ i ∈ range 6, zz i * uc z i y + ∑ s ∈ range 7, KK s * la s ^ 2)
  have hT : TM t T _ := ((c.mul hX hV).add ((TM.sum 7 fun s l => (hF s l).sc (la s)).sc (-2))).add ((TM.sum 3 he).sc (-0.5))
  --> hT : TM t T (fu z y * (∑ i ∈ range 6, zz i * uc z i y + ∑ s ∈ range 7, KK s * la s ^ 2) + -2 * ∑ i ∈ range 7, la i * fF z i y + -0.5 * ∑ i ∈ range 3, fe z i y)
  have hDG (k m) : TM t (DG k) _ := ((hD k m).add (hG k m)).sc 0.5
  --> hDG : ∀ k < 3, TM t (DG k) (0.5 * (fd z k y + fG z k y))
  have hU2 : TM t U2 _ := c.mul (hU 4) (hU 4)
  --> hU2 : TM t U2 (uc z 4 y * uc z 4 y)
  have hL : TM t L _ := TM.sum 2 fun q _ => ((hS (q+6)).add ((hS 4).sc (-1))).sc (ka q^3/4)
  --> hL : TM t L (∑ i ∈ range 2, ka i ^ 3 / 4 * (sn (nx z (i + 6)) y + -1 * sn (nx z 4) y))
  have hW : TM t W _ := (c.mul hU2 hL).add (TM.con (∑ q ∈ range 2, (2-3*ka q+ka q^3)/4))
  --> hW : TM t W (uc z 4 y * uc z 4 y * ∑ i ∈ range 2, ka i ^ 3 / 4 * (sn (nx z (i + 6)) y + -1 * sn (nx z 4) y) + ∑ q ∈ range 2, (2 - 3 * ka q + ka q ^ 3) / 4)
  have hR : TM t R _ := ((c.mul (hU 4) hW).add (c.mul hX hT)).add (TM.sum 3 fun k m => (c.mul (hD k m) (hDG k m)).add ((c.mul (hG k m) (hG k m)).sc 0.5013))
  --> hR : TM t R (uc z 4 y * (uc z 4 y * uc z 4 y * ∑ i ∈ range 2, ka i ^ 3 / 4 * (sn (nx z (i + 6)) y + -1 * sn (nx z 4) y) + ∑ q ∈ range 2, (2 - 3 * ka q + ka q ^ 3) / 4) + fu z y * (fu z y * (∑ i ∈ range 6, zz i * uc z i y + ∑ s ∈ range 7, KK s * la s ^ 2) + -2 * ∑ i ∈ range 7, la i * fF z i y + -0.5 * ∑ i ∈ range 3, fe z i y) + ∑ i ∈ range 3, (fd z i y * (0.5 * (fd z i y + fG z i y)) + 0.5013 * (fG z i y * fG z i y)))
  have hN : TM t Xn _ := hX.sc (-1)
  --> hN : TM t Xn (-1 * fu z y)
  have r := c.up hR
  --> r : uc z 4 y * (uc z 4 y * uc z 4 y * ∑ i ∈ range 2, ka i ^ 3 / 4 * (sn (nx z (i + 6)) y + -1 * sn (nx z 4) y) + ∑ q ∈ range 2, (2 - 3 * ka q + ka q ^ 3) / 4) + fu z y * (fu z y * (∑ i ∈ range 6, zz i * uc z i y + ∑ s ∈ range 7, KK s * la s ^ 2) + -2 * ∑ i ∈ range 7, la i * fF z i y + -0.5 * ∑ i ∈ range 3, fe z i y) + ∑ i ∈ range 3, (fd z i y * (0.5 * (fd z i y + fG z i y)) + 0.5013 * (fG z i y * fG z i y)) ≤ upT R
  have n := c.up hN
  --> n : -1 * fu z y ≤ upT Xn
  have l1 (s) : |la s| ≤ 1 := abs_le.2 ⟨le_max_left _ _,max_le (by norm_num) (min_le_left _ _)⟩
  have k0 (q) : 0 ≤ ka q := one_div_nonneg.2 (Real.sqrt_nonneg _)
  have H1 : upT R-mu z<0 := (max_lt_iff.1 H).1
  have H2 : 0.0000000001-(S3 4 0-N3 4)<0 ∨ upT Xn+0.1<0 := min_lt_iff.1 (max_lt_iff.1 H).2
  clear_value R Xn la ka N3 S3
  refine ⟨H2.imp (fun a => by linarith only [a,lo]) (fun a => by linarith only [a,n]),la,ka,l1,k0,?_⟩
  --> ⊢ uc z 4 y * ∑ q ∈ range 2, (2 - 3 * ka q + ka q ^ 3 * (1 + uc z 4 y ^ 2 * (sn (nx z (q + 6)) y - sn (nx z 4) y))) / 4 + fu z y ^ 2 * ∑ a ∈ range 6, zz a * uc z a y + fK z y + ∑ s ∈ range 7, (KK s * (la s * fu z y) ^ 2 - 2 * (la s * fu z y * fF z s y)) ≤ mu z
  simp only [fK,sum_range_succ,sum_range_zero] at r ⊢
  linear_combination r+H1
end
section
open Numerics
lemma expb {w : ℝ} (h : 1e9 ≤ w) : w*Real.exp (-w) ≤ 1e-30 := by
  have w0 : 0<w := by linarith
  have := Real.pow_div_factorial_le_exp _ w0.le 5
  --> this : w ^ 5 / ↑(Nat.factorial 5) ≤ Real.exp w
  have b : 1e9^4*w ≤ w^4*w := by gcongr
  rw [Real.exp_neg,mul_inv_le_iff₀ (Real.exp_pos _)]
  --> ⊢ w ≤ 1e-30 * Real.exp w
  norm_num [Nat.factorial] at this; /-> this : w ^ 5 / 120 ≤ Real.exp w -/ linarith
def Far (y : Space) := ∃ k<3, 4194304 < |cr y k|
lemma snk (c y) {k} (l : k<3) : (cr y k-c k)^2 ≤ sn c y := by
  rw [sne]; /-> ⊢ (cr y k - c k) ^ 2 ≤ (cr y 0 - c 0) ^ 2 + (cr y 1 - c 1) ^ 2 + (cr y 2 - c 2) ^ 2 -/ interval_cases k <;> linarith [sq_nonneg (cr y 0-c 0),sq_nonneg (cr y 1-c 1),sq_nonneg (cr y 2-c 2)]
lemma Far.s {y} (h : Far y) {c : ℕ → ℝ} (b : ∀ k<3, |c k| ≤ 1000) : 16e12 ≤ sn c y := by
  obtain ⟨k,l,h⟩ := h
  --> k : ℕ;  l : k < 3;  h : 4194304 < |cr y k|
  have := snk c y l
  --> this : (cr y k - c k) ^ 2 ≤ sn c y
  have q : 4e6 ≤ |cr y k-c k| := by linarith [b k l,abs_sub_abs_le_abs_sub (cr y k) (c k)]
  nlinarith [sq_abs (cr y k-c k)]
lemma tiny {a s x g : ℝ} (ha : 0.0001 ≤ a) (hs : 16e12 ≤ s) (h : x^2 ≤ s) (e : g = Real.exp (-a*s)) : |g| ≤ 1e-26 ∧ |x*g| ≤ 1e-26 ∧ |a*x*g| ≤ 1e-26 ∧ |a*x^2*g| ≤ 1e-26 := by
  have b := expb (w := a*s) (by nlinarith)
  --> b : a * s * Real.exp (-(a * s)) ≤ 1e-30
  rw [← neg_mul,← e] at b
  --> b : a * s * g ≤ 1e-30
  have g0 : 0<g := e ▸ Real.exp_pos _
  have a0 : 0<a := by linarith
  have k : |x| ≤ s := abs_le.2 ⟨by nlinarith,by nlinarith⟩
  have m : s*g ≤ 1e-26 := by nlinarith [mul_pos (show 0 < s by linarith) g0]
  simp only [abs_mul,abs_of_pos g0,abs_of_pos a0,abs_sq]
  --> ⊢ g ≤ 1e-26 ∧ |x| * g ≤ 1e-26 ∧ a * |x| * g ≤ 1e-26 ∧ a * x ^ 2 * g ≤ 1e-26
  exact ⟨by nlinarith,by grw [k,m],by grw [k]; linarith,by grw [h]; /-> ⊢ a * s * g ≤ 1e-26 -/ linarith⟩
lemma asum {n} {f : ℕ → ℝ} (l : n ≤ 1000) (h : ∀ b < n, |f b| ≤ 1e-12) : |∑ b ∈ range n, f b| ≤ 1e-9 := by
  refine ((abs_sum_le_sum_abs _ _).trans (sum_le_card_nsmul _ _ _ fun b m => h b (mem_range.1 m))).trans ?_
  --> ⊢ #(range n) • 1e-12 ≤ 1e-9
  have : (n:ℝ) ≤ 1000 := by exact_mod_cast l
  simp; /-> ⊢ ↑n * 1e-12 ≤ 1e-9 -/ linarith
lemma al' {a b A : ℝ} (h : |a| ≤ A) (e : b=a := by ring) (f : A ≤ 1e-12 := by norm_num) : |b| ≤ 1e-12 := e ▸ h.trans f
lemma farb (F : Facts) {z} (hz : z<2) {y} (h : Far y) (k) (l : k<3) : |fu z y| ≤ 1e-9 ∧ |fd z k y| ≤ 1e-9 ∧ |fG z k y| ≤ 1e-9 ∧ |fe z k y| ≤ 1e-9+1e-9 := by
  have P := F.2.2.2.1 z hz
  --> P : ∀ f < 2, nb z f ≤ 1000 ∧ ∀ b < nb z f, 1e-4 ≤ par z f b 3 ∧ |par z f b 4| ≤ 10000000 ∧ ∀ k < 3, |par z f b k| ≤ 1000 ∧ |par z f b (k + 5)| ≤ 10000000
  have T (f m b n) := tiny (g := gg z f b y) ((P f m).2 b n).1 (h.s fun k l => (((P f m).2 b n).2.2 k l).1) (snk (par z f b) y l) (by simp only [gg,ex,if_pos m])
  --> T : ∀ f < 2, ∀ b < nb z f, |gg z f b y| ≤ 1e-26 ∧ |(cr y k - par z f b k) * gg z f b y| ≤ 1e-26 ∧ |par z f b 3 * (cr y k - par z f b k) * gg z f b y| ≤ 1e-26 ∧ |par z f b 3 * (cr y k - par z f b k) ^ 2 * gg z f b y| ≤ 1e-26
  have C (f m b n) := ((P f m).2 b n).2.1
  --> C : ∀ f < 2, ∀ b < nb z f, |par z f b 4| ≤ 10000000
  have o : 1<2 := by simp
  have e : 0<2 := by simp
  have V (b n) := (((P 1 o).2 b n).2.2 k l).2
  --> V : ∀ b < nb z 1, |par z 1 b (k + 5)| ≤ 10000000
  refine ⟨asum (P 0 e).1 fun b n => ?_,asum (P 0 e).1 fun b n => ?_,asum (P 1 o).1 fun b n => ?_,aa (asum (P 1 o).1 fun b n => ?_) (asum (P 1 o).1 fun b n => ?_)⟩
  --> b : ℕ;  n : b < nb z 0  ⊢ |par z 0 b 4 * gg z 0 b y| ≤ 1e-12
  · exact al' (am (C 0 e b n) (T 0 e b n).1)
  --> b : ℕ;  n : b < nb z 0
  --> ⊢ |-2 * par z 0 b 3 * par z 0 b 4 * (cr y k - par z 0 b k) * gg z 0 b y| ≤ 1e-12
  · exact al' (am (ar (-2)) (am (C 0 e b n) (T 0 e b n).2.2.1))
  --> b : ℕ;  n : b < nb z 1  ⊢ |fg z b k y| ≤ 1e-12
  · unfold fg; /-> ⊢ |(par z 1 b (k + 5) + par z 1 b 4 * (cr y k - par z 1 b k)) * gg z 1 b y| ≤ 1e-12 -/ exact al' (aa (am (V b n) (T 1 o b n).1) (am (C 1 o b n) (T 1 o b n).2.1))
  --> b : ℕ;  n : b < nb z 1  ⊢ |par z 1 b 4 * gg z 1 b y| ≤ 1e-12
  · exact al' (am (C 1 o b n) (T 1 o b n).1)
  --> b : ℕ;  n : b < nb z 1  ⊢ |-2 * par z 1 b 3 * (cr y k - par z 1 b k) * fg z b k y| ≤ 1e-12
  · unfold fg; /-> ⊢ |… * ((par z 1 b (k + 5) + par z 1 b 4 * (cr y k - par z 1 b k)) * gg z 1 b y)| ≤ 1e-12 -/ exact al' (am (ar (-2)) (aa (am (V b n) (T 1 o b n).2.2.1) (am (C 1 o b n) (T 1 o b n).2.2.2)))
lemma good (F : Facts) {z} (hz : z<2) (y) : Good z y := by
  have ⟨f1,_,f3,f4,f5,_,f7,_⟩ := F
  --> f1 : ∀ s < 7, 0 ≤ KK s ∧ KK s ≤ 10 ∧ 0 < SS s ∧ 7e-3 ≤ sx s
  --> left✝¹ : ∀ j < 2000000, (↑j + 1) / 10000 * ∑ s ∈ range 7, KK s * Real.exp (-sx s * (↑j / 10000) ^ 2) ≤ 1
  --> f3 : ∀ z < 2, ∀ s < 7, ∀ b < nb z (s + 2), 0 < par z (s + 2) b 3 ∧ b < mx z
  --> f4 : ∀ z < 2, ∀ f < 2, nb z f ≤ 1000 ∧ ∀ b < nb z f, 1e-4 ≤ par z f b 3 ∧ |par z f b 4| ≤ 10000000 ∧ ∀ k < 3, |par z f b k| ≤ 1000 ∧ |par z f b (k + 5)| ≤ 10000000
  --> f5 : ∀ z < 2, 1e-6 ≤ mu z ∧ root z < nn ∧ side (root z) = z ∧ ∀ k < 3, cen k (root z) = 0 ∧ wid k (root z) = 4194304
  --> left✝ : tot 0 < 747366e-7 ∧ tot 1 < 857231e-7
  --> f7 : ∀ i < nn, if axis i > 2 then cell (side i) i < 0 else ∀ j < 2, kid i j < nn ∧ side (kid i j) = side i ∧ ∀ k < 3, if k = axis i then wid k (kid i j) = wid k i / 2 ∧ cen k (kid i j) = cen k i + (↑j - 1 / 2) * wid k i else wid k (kid i j) = wid k i ∧ cen k (kid i j) = cen k i
  --> right✝ : True
  obtain ⟨m,r1,r2,r3⟩ := f5 z hz
  --> m : 1e-6 ≤ mu z;  r1 : root z < nn;  r2 : side (root z) = z
  --> r3 : ∀ k < 3, cen k (root z) = 0 ∧ wid k (root z) = 4194304
  by_cases h : Far y
  --> h : Far y
  · have S (a) : 16e12 ≤ sn (nx z a) y := h.s fun k _ => by
      --> a k : ℕ;  x✝ : k < 3  ⊢ |nx z a k| ≤ 1000
      have i (p : Prop) [Decidable p] (a b : ℝ) (h : |a| ≤ 1000) (k : |b| ≤ 1000) : |if p then a else b| ≤ 1000 := by split_ifs <;> assumption
      unfold nx; repeat' (with_reducible apply i)
      --> ⊢ |(-6.248)| ≤ 1000
      all_goals norm_num [abs_le]
    have U (a) : uc z a y ≤ 1/4000000 := by
      unfold uc cap; gcongr; /-> ⊢ 4000000 ≤ √(max (sn (nx z a) y) 1e-10) -/ exact Real.le_sqrt_of_sq_le (le_max_of_le_left (by linarith [S a]))
    have u := (farb F hz h 0 (by simp)).1
    --> u : |fu z y| ≤ 1e-9
    have K : fK z y ≤ (range 3).card • 1e-9 := sum_le_card_nsmul _ _ _ fun k l => by
      --> k : ℕ;  l : k ∈ range 3
      --> ⊢ fd z k y ^ 2 / 2 + fG z k y * fd z k y / 2 + 0.5013 * fG z k y ^ 2 - fu z y * fe z k y / 2 ≤ 1e-9
      obtain ⟨a,b,c,d⟩ := farb F hz h k (mem_range.1 l)
      --> a : |fu z y| ≤ 1e-9;  b : |fd z k y| ≤ 1e-9;  c : |fG z k y| ≤ 1e-9;  d : |fe z k y| ≤ 1e-9 + 1e-9
      linarith [le_of_abs_le (am b b),le_of_abs_le (am b c),le_of_abs_le (am c c),neg_le_of_abs_le (am a d)]
    have V : ∑ a ∈ range 6, zz a*uc z a y ≤ (range 6).card • 1 := sum_le_card_nsmul _ _ _ fun a _ => by unfold zz; /-> a : ℕ;  x✝ : a ∈ range 6  ⊢ (if a < 3 then 4 else if a = 3 then 3 else 1) * uc z a y ≤ 1 -/ split_ifs <;> linarith [U a]
    refine ⟨.inl (by linarith [S 4]),0,0,by simp,by simp,?_⟩
    --> ⊢ uc z 4 y * ∑ q ∈ range 2, (2 - 3 * 0 q + 0 q ^ 3 * (1 + uc z 4 y ^ 2 * (sn (nx z (q + 6)) y - sn (nx z 4) y))) / 4 + fu z y ^ 2 * ∑ a ∈ range 6, zz a * uc z a y + fK z y + ∑ s ∈ range 7, (KK s * (0 s * fu z y) ^ 2 - 2 * (0 s * fu z y * fF z s y)) ≤ mu z
    grw [V,K]; simp; /-> ⊢ uc z 4 y * (2 * (2 / 4)) + fu z y ^ 2 * 6 + 3 * 1e-9 ≤ mu z -/ linarith [U 4,le_of_abs_le (am u u)]
  --> h : ¬Far y
  have hp : ∀ f<9, ∀ b < nb z f, 0 ≤ ex z f b := by
    intro f l b n; unfold ex; split_ifs with c
    --> f : ℕ;  l : f < 9;  b : ℕ;  n : b < nb z f;  c : f < 2  ⊢ 0 ≤ par z f b 3
    · linarith [((f4 z hz f c).2 b n).1]
    --> f : ℕ;  l : f < 9;  b : ℕ;  n : b < nb z f;  c : ¬f < 2  ⊢ 0 ≤ al z (f - 2) b
    obtain ⟨s,rfl⟩ := Nat.exists_eq_add_of_le' (not_lt.1 c)
    --> s : ℕ;  l : s + 2 < 9;  n : b < nb z (s + 2);  c : ¬s + 2 < 2  ⊢ 0 ≤ al z (s + 2 - 2) b
    have := (f3 z hz s (by omega) b n).1
    --> this : 0 < par z (s + 2) b 3
    have := (f1 s (by omega)).2.2.1
    --> this : 0 < SS s
    simp only [al,Nat.add_sub_cancel]; /-> ⊢ 0 ≤ par z (s + 2) b 3 * SS s / (par z (s + 2) b 3 + SS s) -/ positivity
  have I (n) : ∀ i, i < nn → nn ≤ i+n → side i=z → Bx i y → Good z y := by
    induction n with
    --> ⊢ ∀ i < nn, nn ≤ i + 0 → side i = z → Bx i y → Good z y
    | zero => intros; /-> a✝³ : i✝ < nn;  a✝² : nn ≤ i✝ + 0;  a✝¹ : side i✝ = z;  a✝ : Bx i✝ y -/ omega
    | succ n ih =>
      --> ih : ∀ i < nn, nn ≤ i + n → side i = z → Bx i y → Good z y
      --> ⊢ ∀ i < nn, nn ≤ i + (n + 1) → side i = z → Bx i y → Good z y
      intro i a b c d
      --> i : ℕ;  a : i < nn;  b : nn ≤ i + (n + 1);  c : side i = z;  d : Bx i y
      have f := f7 i a
      --> f : if axis i > 2 then cell (side i) i < 0 else ∀ j < 2, kid i j < nn ∧ side (kid i j) = side i ∧ ∀ k < 3, if k = axis i then wid k (kid i j) = wid k i / 2 ∧ cen k (kid i j) = cen k i + (↑j - 1 / 2) * wid k i else wid k (kid i j) = wid k i ∧ cen k (kid i j) = cen k i
      split_ifs at f
      --> h✝ : axis i > 2;  f : cell (side i) i < 0
      · exact cellok z i y hp d (c ▸ f)
      --> h✝ : ¬axis i > 2
      --> f : ∀ j < 2, kid i j < nn ∧ side (kid i j) = side i ∧ ∀ k < 3, if k = axis i then wid k (kid i j) = wid k i / 2 ∧ cen k (kid i j) = cen k i + (↑j - 1 / 2) * wid k i else wid k (kid i j) = wid k i ∧ cen k (kid i j) = cen k i
      obtain ⟨j,l,hj⟩ : ∃ j : ℕ, j<2 ∧ |cr y (axis i)-(cen (axis i) i+(j-1/2)*wid (axis i) i)| ≤ wid (axis i) i/2 := by
        obtain ⟨u,v⟩ := abs_le.1 (d (axis i) (by omega))
        --> u : -wid (axis i) i ≤ cr y (axis i) - cen (axis i) i
        --> v : cr y (axis i) - cen (axis i) i ≤ wid (axis i) i
        rcases le_total (cr y (axis i)) (cen (axis i) i) with w|w
        --> w : cr y (axis i) ≤ cen (axis i) i
        · refine ⟨0,by simp,abs_le.2 ⟨?_,?_⟩⟩ <;> push_cast <;> linarith only [u,v,w]
        --> w : cen (axis i) i ≤ cr y (axis i)
        · refine ⟨1,by simp,abs_le.2 ⟨?_,?_⟩⟩ <;> push_cast <;> linarith only [u,v,w]
      obtain ⟨p,q,r⟩ := f j l
      --> p : kid i j < nn;  q : side (kid i j) = side i
      --> r : ∀ k < 3, if k = axis i then wid k (kid i j) = wid k i / 2 ∧ cen k (kid i j) = cen k i + (↑j - 1 / 2) * wid k i else wid k (kid i j) = wid k i ∧ cen k (kid i j) = cen k i
      refine ih _ p (by unfold kid; omega) (q.trans c) fun k l => ?_
      --> k : ℕ;  l : k < 3  ⊢ |cr y k - cen k (kid i j)| ≤ wid k (kid i j)
      have r := r k l
      --> r : if k = axis i then wid k (kid i j) = wid k i / 2 ∧ cen k (kid i j) = cen k i + (↑j - 1 / 2) * wid k i else wid k (kid i j) = wid k i ∧ cen k (kid i j) = cen k i
      split_ifs at r with e <;> rw [r.1,r.2]
      --> e : k = axis i
      --> r : wid k (kid i j) = wid k i / 2 ∧ cen k (kid i j) = cen k i + (↑j - 1 / 2) * wid k i
      --> ⊢ |cr y k - (cen k i + (↑j - 1 / 2) * wid k i)| ≤ wid k i / 2
      · rw [e]; /-> ⊢ |cr y (axis i) - (cen (axis i) i + (↑j - 1 / 2) * wid (axis i) i)| ≤ wid (axis i) i / 2 -/ exact hj
      --> e : ¬k = axis i;  r : wid k (kid i j) = wid k i ∧ cen k (kid i j) = cen k i
      --> ⊢ |cr y k - cen k i| ≤ wid k i
      · exact d k l
  exact I nn _ r1 (by omega) r2 fun k l => by rw [(r3 k l).1,(r3 k l).2,sub_zero]; /-> k : ℕ;  l : k < 3  ⊢ |cr y k| ≤ 4194304 -/ exact not_lt.1 fun a => h ⟨k,l,a⟩
lemma kern (F : Facts) (r : ℝ) (r0 : 0<r) : ∑ s ∈ range 7, KK s*Real.exp (-sx s*r^2) ≤ 1/r := by
  rw [le_div_iff₀' r0]
  --> ⊢ r * ∑ s ∈ range 7, KK s * Real.exp (-sx s * r ^ 2) ≤ 1
  by_cases h : r<200
  --> h : r < 200
  · refine le_trans ?_ (F.2.1 ⌊r*10000⌋₊ ((Nat.floor_lt (by positivity)).2 (by push_cast; /-> ⊢ r * 10000 < 2000000 -/ linarith)))
    --> ⊢ … ≤ (↑⌊r * 10000⌋₊ + 1) / 10000 * ∑ s ∈ range 7, KK s * Real.exp (-sx s * (↑⌊r * 10000⌋₊ / 10000) ^ 2)
    rw [mul_sum,mul_sum]; refine sum_le_sum fun s l => ?_
    --> s : ℕ;  l : s ∈ range 7
    --> ⊢ r * (KK s * Real.exp (-sx s * r ^ 2)) ≤ (↑⌊r * 10000⌋₊ + 1) / 10000 * (KK s * …)
    obtain ⟨a,b,c,d⟩ := F.1 s (mem_range.1 l)
    --> a : 0 ≤ KK s;  b : KK s ≤ 10;  c : 0 < SS s;  d : 7e-3 ≤ sx s
    have : 0 ≤ sx s := by linarith
    simp only [neg_mul]; gcongr
    --> ⊢ r ≤ (↑⌊r * 10000⌋₊ + 1) / 10000
    · linarith [Nat.lt_floor_add_one (r*10000)]
    --> ⊢ ↑⌊r * 10000⌋₊ / 10000 ≤ r
    · linarith [Nat.floor_le (show 0 ≤ r*10000 by positivity)]
  --> h : ¬r < 200
  rw [mul_sum]; refine (sum_le_card_nsmul _ _ (1/7) fun s l => ?_).trans (by simp)
  --> s : ℕ;  l : s ∈ range 7  ⊢ r * (KK s * Real.exp (-sx s * r ^ 2)) ≤ 1 / 7
  obtain ⟨a,b,c,d⟩ := F.1 s (mem_range.1 l)
  --> a : 0 ≤ KK s;  b : KK s ≤ 10;  c : 0 < SS s;  d : 7e-3 ≤ sx s
  have e : r ≤ sx s*r^2 := by grw [← d]; /-> ⊢ r ≤ 7e-3 * r ^ 2 -/ nlinarith
  grw [neg_mul,← e,b,Real.exp_neg,← mul_assoc,mul_inv_le_iff₀ (Real.exp_pos _)]
  --> ⊢ r * 10 ≤ 1 / 7 * Real.exp r
  nlinarith [Real.quadratic_le_exp_of_nonneg r0.le]
lemma PD.mul {u v k d e} (h : PD u k d) (l : PD v k e) : PD (fun y => u y*v y) k fun y => d y*v y+u y*e y := ⟨h.1.mul l.1,fun y => by simpa using (h.2 y).fun_mul (l.2 y)⟩
lemma PD.eq {u k d e} (h : PD u k d) (l : ∀ y, d y=e y) : PD u k e := funext l ▸ h
lemma PD.sum {k} (n) {u d : ℕ → Space → ℝ} (h : ∀ b, PD (u b) k (d b)) : PD (fun y => ∑ b ∈ range n, u b y) k fun y => ∑ b ∈ range n, d b y := ⟨ContDiff.sum fun b _ => (h b).1,fun y => .fun_sum fun b _ => (h b).2 y⟩
lemma crk (y) (k : Fin 3) : cr y k = y k := by fin_cases k <;> rfl
lemma pgg (z f b) (l : f<2) (k : Fin 3) : PD (gg z f b) k fun y => -2*par z f b 3*(cr y k-par z f b k)*gg z f b y := by
  refine ⟨(contDiff_const.mul ((contDiff_id.sub contDiff_const).norm_sq ℝ)).exp,fun y => ?_⟩
  --> y : Space  ⊢ HasDerivAt (fun t => gg z f b (y + t • EuclideanSpace.single k 1)) ((fun y => …) y) 0
  simp only [gg,sn,add_sub_right_comm y]
  --> ⊢ HasDerivAt (fun t => Real.exp (-ex z f b * ‖y - vec (par z f b) + t • EuclideanSpace.single k 1‖ ^ 2)) (… * Real.exp (-ex z f b * ‖y - vec (par z f b)‖ ^ 2)) 0
  refine ((dns _ k).const_mul _).exp.congr_deriv ?_
  --> ⊢ Real.exp (-ex z f b * ‖y - vec (par z f b) + 0 • EuclideanSpace.single k 1‖ ^ 2) * (-ex z f b * (2 * (y - vec (par z f b)).ofLp k)) = … * …
  have : vec (par z f b) k = par z f b k := by fin_cases k <;> rfl
  simp only [ex,if_pos l]; simp [crk,this]; /-> ⊢ Real.exp (-(par z f b 3 * ‖y - vec (par z f b)‖ ^ 2)) * (par z f b 3 * (2 * (y.ofLp k - par z f b ↑k))) = 2 * par z f b 3 * (y.ofLp k - par z f b ↑k) * Real.exp (-(par z f b 3 * ‖y - vec (par z f b)‖ ^ 2)) -/ ring
lemma pu (z) (k : Fin 3) : PD (fu z) k (fd z k) := PD.sum _ fun b => (PD.mul ⟨contDiff_const,fun _ => hasDerivAt_const _ _⟩ (pgg z 0 b (by simp) k)).eq fun y => by ring
lemma pG (z) (k : Fin 3) : PD (fG z k) k (fe z k) := by
  have L (a b c : ℝ) : PD (fun y => a+b*(cr y k-c)) k fun _ => b*1 := by
    simp only [crk]; /-> ⊢ PD (fun y => a + b * (y.ofLp k - c)) k fun x => b * 1 -/ exact ⟨by fun_prop,fun y => (((dco y k).sub_const c).const_mul b).const_add a⟩
  --> L : ∀ (a b c : ℝ), PD (fun y => a + b * (cr y ↑k - c)) k fun x => b * 1
  refine PD.eq (PD.sum _ fun b => (L _ _ _).mul (pgg z 1 b (by simp) k)) fun y => ?_
  --> y : Space
  --> ⊢ ∑ b ∈ range (nb z 1), (par z 1 b 4 * 1 * gg z 1 b y + (par z 1 b (↑k + 5) + par z 1 b 4 * (cr y ↑k - par z 1 b ↑k)) * (-2 * par z 1 b 3 * (cr y ↑k - par z 1 b ↑k) * gg z 1 b y)) = fe z (↑k) y
  rw [fe,← sum_add_distrib]; /-> ⊢ … = ∑ x ∈ range (nb z 1), (par z 1 x 4 * gg z 1 x y + -2 * par z 1 x 3 * (cr y ↑k - par z 1 x ↑k) * fg z x (↑k) y) -/ exact sum_congr rfl fun _ _ => by unfold fg; /-> x✝ : x✝¹ ∈ range (nb z 1)  ⊢ par z 1 x✝¹ 4 * 1 * gg z 1 x✝¹ y + (par z 1 x✝¹ (↑k + 5) + par z 1 x✝¹ 4 * (cr y ↑k - par z 1 x✝¹ ↑k)) * (-2 * par z 1 x✝¹ 3 * (cr y ↑k - par z 1 x✝¹ ↑k) * gg z 1 x✝¹ y) = par z 1 x✝¹ 4 * gg z 1 x✝¹ y + -2 * par z 1 x✝¹ 3 * (cr y ↑k - par z 1 x✝¹ ↑k) * ((par z 1 x✝¹ (↑k + 5) + par z 1 x✝¹ 4 * (cr y ↑k - par z 1 x✝¹ ↑k)) * gg z 1 x✝¹ y) -/ ring
lemma bdd (F : Facts) {z} (hz : z<2) : ∃ K, ∀ y, fu z y^2 ≤ K ∧ ∑ k : Fin 3, (fu z y*fd z k y)^2 ≤ K := by
  have B (f : Space → ℝ) (c : Continuous f) (h : ∀ y, Far y → |f y| ≤ 1e-9) : ∃ K, ∀ y, |f y| ≤ K := by
    obtain ⟨K,b⟩ := (isCompact_closedBall (0:Space) 1e8).exists_bound_of_continuousOn c.continuousOn
    --> K : ℝ;  b : ∀ x ∈ Metric.closedBall 0 1e8, ‖f x‖ ≤ K
    refine ⟨max K 1e-9,fun y => ?_⟩
    --> y : Space  ⊢ |f y| ≤ max K 1e-9
    by_cases a : Far y
    --> a : Far y
    · exact le_max_of_le_right (h y a)
    --> a : ¬Far y
    refine le_max_of_le_left (b y ?_)
    --> ⊢ y ∈ Metric.closedBall 0 1e8
    have q (k : Fin 3) : |y k| ≤ 4194304 := not_lt.1 fun l => a ⟨k,k.2,by rwa [crk]⟩
    have q (k) := le_of_abs_le (am (q k) (q k))
    --> q : ∀ (k : Fin 3), y.ofLp k * y.ofLp k ≤ 4194304 * 4194304
    simp; /-> ⊢ ‖y‖ ≤ 1e8 -/ nlinarith [ns y,q 0,q 1,q 2]
  obtain ⟨K,a⟩ := B _ (pu z 0).1.continuous fun y h => (farb F hz h 0 (by simp)).1
  --> K : ℝ;  a : ∀ (y : Space), |fu z y| ≤ K
  choose L b using fun k : Fin 3 => B (fd z k) (by unfold fd gg sn; simp only [crk]; fun_prop) fun y h => (farb F hz h k k.2).2.1
  --> L : Fin 3 → ℝ;  b : ∀ (k : Fin 3) (y : Space), |fd z (↑k) y| ≤ L k
  simp only [pow_two]
  --> ⊢ ∃ K, ∀ (y : Space), fu z y * fu z y ≤ K ∧ ∑ x, fu z y * fd z (↑x) y * (fu z y * fd z (↑x) y) ≤ K
  exact ⟨max (K*K) (∑ k, (K*L k)*(K*L k)),fun y => ⟨le_max_of_le_left (le_of_abs_le (am (a y) (a y))),le_max_of_le_right (sum_le_sum fun k _ => le_of_abs_le (am (am (a y) (b k y)) (am (a y) (b k y))))⟩⟩
lemma cap1 {r : ℝ} (r0 : 0 ≤ r) (h : 0.0000000001 ≤ r^2) : cap (r^2) = 1/r := by rw [cap,max_eq_left h,Real.sqrt_sq r0]
lemma cap2 {r : ℝ} (r0 : 0 ≤ r) : 1/r ≤ cap (r^2)+1/400000/r^2 := by
  rcases le_total 0.0000000001 (r^2) with h|h
  --> h : 1e-10 ≤ r ^ 2
  · rw [cap1 r0 h]; /-> ⊢ 1 / r ≤ 1 / r + 1 / 400000 / r ^ 2 -/ exact le_add_of_nonneg_right (by positivity)
  --> h : r ^ 2 ≤ 1e-10
  rw [cap,max_eq_right h,show (0.0000000001:ℝ) = (1/100000)^2 by norm_num,Real.sqrt_sq (by norm_num)]
  --> ⊢ 1 / r ≤ 1 / (1 / 100000) + 1 / 400000 / r ^ 2
  linear_combination sq_nonneg (1/r-200000)/400000
lemma tang {r k : ℝ} (s : ℝ) (r0 : 0<r) (k0 : 0 ≤ k) : (cap s-1/r)/2 ≤ cap s*((2-3*k+k^3*(1+cap s^2*(r^2-s)))/4) := by
  have u0 : 0 ≤ cap s := by unfold cap; /-> ⊢ 0 ≤ 1 / √(max s 1e-10) -/ positivity
  have u1 : 0 ≤ 1-cap s^2*s := by
    rw [cap,one_div_pow,Real.sq_sqrt (by positivity),one_div_mul_eq_div,sub_nonneg]; /-> ⊢ s / max s 1e-10 ≤ 1 -/ exact div_le_one_of_le₀ (le_max_left _ _) (by positivity)
  have : 0 ≤ (cap s*k*r-1)^2*(cap s*k*r+2)/r/4+cap s*k^3*(1-cap s^2*s)/4 := by positivity
  rw [← sub_nonneg]; refine this.trans_eq ?_; field_simp; /-> ⊢ 2 * ((cap s * k * r - 1) ^ 2 * (cap s * k * r + 2) + cap s * k ^ 3 * r * (1 - cap s ^ 2 * s)) = cap s * r * 2 * (2 - k * 3 + …) - 4 * (cap s * r - 1) -/ ring
def pt (z a) := vec (nx z a)
lemma nuce (z) {a} (l : a<6) : nuc (pt z 4) a = pt z a := by interval_cases a <;> simp [nuc,pt,vec,nx]
lemma rfe (z) : rf (pt z 6) = pt z 7 := by by_cases h : z=0 <;> simp [pt,vec,nx,rfv,h]
lemma bound (F : Facts) {z} (hz : z<2) (ne : ∃ f, (Mo (pt z 4)).IsState f) : EE (pt z 6)-EE (pt z 4) ≤ tot z := by
  refine (core (pu z) (pG z) (bdd F hz) _ _ (16*mu z+∑ s ∈ range 7, DD z s) ne fun x n n6 n7 => ?_).trans_eq ?_
  swap
  --> ⊢ 16 * mu z + ∑ s ∈ range 7, DD z s + NR (pt z 6) - NR (pt z 4) = tot z
  · have d (a b) : di z a b = ‖pt z a-pt z b‖ := by rw [← Real.sqrt_sq (norm_nonneg _),ns]; /-> ⊢ di z a b = √((pt z a - pt z b).ofLp 0 ^ 2 + (pt z a - pt z b).ofLp 1 ^ 2 + (pt z a - pt z b).ofLp 2 ^ 2) -/ simp [di,pt,vec]
    rw [tot,add_sub_assoc]; congr 1
    --> ⊢ NR (pt z 6) - NR (pt z 4) = ∑ a ∈ range 6, if a = 4 then 0 else zz a / di z a 6 - zz a / di z a 4
    simp only [d]; generalize pt z 6 = Q; generalize pt z 4 = R
    --> Q R : Space
    --> ⊢ NR Q - NR R = ∑ x ∈ range 6, if x = 4 then 0 else zz x / ‖pt z x - Q‖ - zz x / ‖pt z x - R‖
    simp [NR,nl,List.range_succ,nuclearRepulsion,sum_range_succ,nuc,ZZ,zz,pt,vec,nx,norm_sub_rev Q,norm_sub_rev R]; ring
  --> x : XX;  n : ∀ (i j : Fin 16), i ≠ j → x i ≠ x j;  n6 : ∀ (i : Fin 16), x i ≠ pt z 6
  --> n7 : ∀ (i : Fin 16), x i ≠ rf (pt z 6)
  --> ⊢ ∑ i, (1 / ‖x i - pt z 4‖ - (1 / ‖x i - pt z 6‖ + 1 / ‖x i - rf (pt z 6)‖) / 2 + fu z (x i) ^ 2 * (VV (pt z 4) (x i) - ∑ a ∈ range 6, hw a / ‖x i - nuc (pt z 4) a‖ ^ 2) + ∑ k, (fd z (↑k) (x i) ^ 2 / 2 + fG z (↑k) (x i) * fd z (↑k) (x i) / 2 + 0.5013 * fG z (↑k) (x i) ^ 2 - fu z (x i) * fe z (↑k) (x i) / 2) - fu z (x i) ^ 2 * rp i x) ≤ 16 * mu z + ∑ s ∈ range 7, DD z s
  rw [rfe] at n7 ⊢
  --> n7 : ∀ (i : Fin 16), x i ≠ pt z 7
  --> ⊢ ∑ i, (1 / ‖x i - pt z 4‖ - (1 / ‖x i - pt z 6‖ + 1 / ‖x i - pt z 7‖) / 2 + … + … - fu z (x i) ^ 2 * rp i x) ≤ 16 * mu z + ∑ s ∈ range 7, DD z s
  choose c la ka l1 k0 H using fun i => good F hz (x i)
  --> c : ∀ (i : Fin 16), 1e-10 ≤ sn (nx z 4) (x i) ∨ 0.1 ≤ fu z (x i);  la ka : Fin 16 → ℕ → ℝ
  --> l1 : ∀ (i : Fin 16) (s : ℕ), |la i s| ≤ 1;  k0 : ∀ (i : Fin 16) (q : ℕ), 0 ≤ ka i q
  --> H : ∀ (i : Fin 16), uc z 4 (x i) * ∑ q ∈ range 2, (2 - 3 * ka i q + ka i q ^ 3 * (1 + uc z 4 (x i) ^ 2 * (sn (nx z (q + 6)) (x i) - sn (nx z 4) (x i)))) / 4 + fu z (x i) ^ 2 * ∑ a ∈ range 6, zz a * uc z a (x i) + fK z (x i) + ∑ s ∈ range 7, (KK s * (la i s * fu z (x i)) ^ 2 - 2 * (la i s * fu z (x i) * fF z s (x i))) ≤ mu z
  let t (i s) := la i s*fu z (x i)
  have P := pair KK sx (fun s l => (F.1 s l).1) (kern F) x n (fun i => fu z (x i)) t fun i s => by
    --> i : Fin 16;  s : ℕ  ⊢ t i s ^ 2 ≤ fu z (x i) ^ 2
    rw [mul_pow]; /-> ⊢ la i s ^ 2 * fu z (x i) ^ 2 ≤ fu z (x i) ^ 2 -/ exact mul_le_of_le_one_left (sq_nonneg _) ((sq_le_one_iff_abs_le_one _).2 (l1 i s))
  --> P : ∑ s ∈ range 7, KK s * ∑ i, ∑ j, t i s * t j s * ga (sx s) (x i) (x j) ≤ ∑ i, fu z (x i) ^ 2 * rp i x + ∑ i, ∑ s ∈ range 7, KK s * t i s ^ 2
  have O (s) (l : s ∈ range 7) : 2*∑ i, t i s*fF z s (x i) ≤ KK s*∑ i, ∑ j, t i s*t j s*ga (sx s) (x i) (x j)+DD z s := by
    rw [mem_range] at l
    --> l : s < 7
    obtain ⟨a,_,b,_⟩ := F.1 s l
    --> a : 0 ≤ KK s;  left✝ : KK s ≤ 10;  b : 0 < SS s;  right✝ : 7e-3 ≤ sx s
    have o : 0<ov (SS s) (SS s) := by unfold ov; /-> ⊢ 0 < √(Real.pi / (SS s + SS s)) ^ 3 -/ positivity
    have := mul_le_mul_of_nonneg_left (ons (nb z (s+2)) (par z (s+2) · 3) (par z (s+2) · 4) (fun b => vec (par z (s+2) b)) (fun b m => (F.2.2.1 z hz s l b m).1) b (t · s) x) (div_nonneg a o.le)
    refine le_trans (le_of_eq ?_) (this.trans_eq ?_)
    --> ⊢ 2 * ∑ i, t i s * fF z s (x i) = KK s / ov (SS s) (SS s) * (2 * ∑ i, t i s * ∑ b ∈ range (nb z (s + 2)), par z (s + 2) b 4 * ov (par z (s + 2) b 3) (SS s) * ga (par z (s + 2) b 3 * SS s / (par z (s + 2) b 3 + SS s)) (vec (par z (s + 2) b)) (x i))
    · simp only [fF,mul_sum]; refine sum_congr rfl fun i _ => sum_congr rfl fun b _ => ?_
      --> i : Fin 16;  x✝¹ : i ∈ univ;  b : ℕ;  x✝ : b ∈ range (nb z (s + 2))
      --> ⊢ 2 * (t i s * (co z s b * gg z (s + 2) b (x i))) = KK s / ov (SS s) (SS s) * (2 * (t i s * (… * …)))
      simp only [co,gg,ex,if_neg (show ¬s+2<2 by omega),Nat.add_sub_cancel,al,ga,sn,ov,ovl]; /-> ⊢ 2 * (t i s * (KK s / √(Real.pi / (SS s + SS s)) ^ 3 * (par z (s + 2) b 4 * √(Real.pi / (par z (s + 2) b 3 + SS s)) ^ 3) * Real.exp (-… * ‖x i - vec (par z (s + 2) b)‖ ^ 2))) = KK s / √(Real.pi / (SS s + SS s)) ^ 3 * (2 * (t i s * (par z (s + 2) b 4 * √(Real.pi / (par z (s + 2) b 3 + SS s)) ^ 3 * Real.exp (-(par z (s + 2) b 3 * SS s / (par z (s + 2) b 3 + SS s)) * ‖x i - vec (par z (s + 2) b)‖ ^ 2)))) -/ ring
    --> ⊢ KK s / ov (SS s) (SS s) * (ov (SS s) (SS s) * ∑ i, ∑ j, t i s * t j s * ga (SS s * SS s / (SS s + SS s)) (x i) (x j) + ∑ i ∈ range (nb z (s + 2)), ∑ j ∈ range (nb z (s + 2)), par z (s + 2) i 4 * par z (s + 2) j 4 * (ov (par z (s + 2) i 3) (par z (s + 2) j 3) * ga (par z (s + 2) i 3 * par z (s + 2) j 3 / (par z (s + 2) i 3 + par z (s + 2) j 3)) (vec (par z (s + 2) i)) (vec (par z (s + 2) j)))) = …
    · rw [mul_add,← mul_assoc,div_mul_cancel₀ _ o.ne']; refine congrArg₂ _ rfl ?_
      --> ⊢ KK s / ov (SS s) (SS s) * … = DD z s
      simp [DD,ga,ns,vec,ov,ovl]
  have O := sum_le_sum O
  --> O : ∑ i ∈ range 7, 2 * ∑ i_1, t i_1 i * fF z i (x i_1) ≤ ∑ i ∈ range 7, (KK i * ∑ i_1, ∑ j, t i_1 i * t j i * ga (sx i) (x i_1) (x j) + DD z i)
  rw [← mul_sum,sum_comm,sum_add_distrib] at O
  --> O : 2 * ∑ y, ∑ x_1 ∈ range 7, t y x_1 * fF z x_1 (x y) ≤ ∑ x_1 ∈ range 7, KK x_1 * ∑ i, ∑ j, t i x_1 * t j x_1 * ga (sx x_1) (x i) (x j) + ∑ x ∈ range 7, DD z x
  rw [sum_sub_distrib,sub_le_iff_le_add]
  --> ⊢ ∑ x_1, (1 / ‖x x_1 - pt z 4‖ - (1 / ‖x x_1 - pt z 6‖ + 1 / ‖x x_1 - pt z 7‖) / 2 + fu z (x x_1) ^ 2 * (VV (pt z 4) (x x_1) - ∑ a ∈ range 6, hw a / ‖x x_1 - nuc (pt z 4) a‖ ^ 2) + ∑ k, (fd z (↑k) (x x_1) ^ 2 / 2 + fG z (↑k) (x x_1) * fd z (↑k) (x x_1) / 2 + 0.5013 * fG z (↑k) (x x_1) ^ 2 - fu z (x x_1) * fe z (↑k) (x x_1) / 2)) ≤ 16 * mu z + ∑ s ∈ range 7, DD z s + ∑ x_1, fu z (x x_1) ^ 2 * rp x_1 x
  refine (sum_le_sum (g := fun i => mu z-∑ s ∈ range 7, (KK s*t i s^2-2*(t i s*fF z s (x i)))) fun i _ => ?_).trans ?_
  swap
  --> ⊢ ∑ i, (mu z - ∑ s ∈ range 7, (KK s * t i s ^ 2 - 2 * (t i s * fF z s (x i)))) ≤ …
  · simp only [sum_sub_distrib,← mul_sum,sum_const,card_univ,Fintype.card_fin,nsmul_eq_mul]; push_cast; /-> ⊢ 16 * mu z - (∑ x, ∑ x_1 ∈ range 7, KK x_1 * t x x_1 ^ 2 - 2 * ∑ i, ∑ i_1 ∈ range 7, t i i_1 * fF z i_1 (x i)) ≤ … -/ linarith only [O,P]
  --> i : Fin 16;  x✝ : i ∈ univ
  --> ⊢ 1 / ‖x i - pt z 4‖ - (1 / ‖x i - pt z 6‖ + 1 / ‖x i - pt z 7‖) / 2 + fu z (x i) ^ 2 * (VV (pt z 4) (x i) - ∑ a ∈ range 6, hw a / ‖x i - nuc (pt z 4) a‖ ^ 2) + ∑ k, (fd z (↑k) (x i) ^ 2 / 2 + fG z (↑k) (x i) * fd z (↑k) (x i) / 2 + 0.5013 * fG z (↑k) (x i) ^ 2 - fu z (x i) * fe z (↑k) (x i) / 2) ≤ mu z - ∑ s ∈ range 7, (KK s * t i s ^ 2 - 2 * (t i s * fF z s (x i)))
  rw [le_sub_iff_add_le]; refine le_trans (add_le_add (add_le_add ?_ (by rw [fK,sum_range])) le_rfl) (H i)
  --> ⊢ … ≤ uc z 4 (x i) * ∑ q ∈ range 2, (2 - 3 * ka i q + ka i q ^ 3 * (1 + uc z 4 (x i) ^ 2 * (sn (nx z (q + 6)) (x i) - sn (nx z 4) (x i)))) / 4 + fu z (x i) ^ 2 * ∑ a ∈ range 6, zz a * uc z a (x i)
  have se (a) : sn (nx z a) (x i) = ‖x i-pt z a‖^2 := rfl
  have C (a) := cap2 (norm_nonneg (x i-pt z a))
  --> C : ∀ (a : ℕ), 1 / ‖x i - pt z a‖ ≤ cap (‖x i - pt z a‖ ^ 2) + 1 / 400000 / ‖x i - pt z a‖ ^ 2
  have V : VV (pt z 4) (x i)-∑ a ∈ range 6, hw a/‖x i-nuc (pt z 4) a‖^2 ≤ ∑ a ∈ range 6, zz a*uc z a (x i)-1/4000/‖x i-pt z 4‖^2 := by
    simp [VV,sum_range_succ,nuce,hw,ZZ,zz,uc,se]
    linear_combination 4*C 0+4*C 1+4*C 2+3*C 3+C 4+C 5
  have W : 1/‖x i-pt z 4‖ ≤ cap (‖x i-pt z 4‖^2)+fu z (x i)^2*(1/4000/‖x i-pt z 4‖^2) := by
    rcases c i with h|h
    --> h : 1e-10 ≤ sn (nx z 4) (x i)
    · rw [se] at h; rw [cap1 (norm_nonneg _) h]; /-> h : 1e-10 ≤ ‖x i - pt z 4‖ ^ 2  ⊢ 1 / ‖x i - pt z 4‖ ≤ 1 / ‖x i - pt z 4‖ + fu z (x i) ^ 2 * (1 / 4000 / ‖x i - pt z 4‖ ^ 2) -/ exact le_add_of_nonneg_right (by positivity)
    --> h : 0.1 ≤ fu z (x i)
    · grw [← h]; /-> ⊢ 1 / ‖x i - pt z 4‖ ≤ cap (‖x i - pt z 4‖ ^ 2) + 0.1 ^ 2 * (1 / 4000 / ‖x i - pt z 4‖ ^ 2) -/ linear_combination C 4
  grw [V]
  --> ⊢ … + fu z (x i) ^ 2 * (∑ a ∈ range 6, zz a * uc z a (x i) - 1 / 4000 / ‖x i - pt z 4‖ ^ 2) ≤ …
  simp only [sum_range_succ _ 1,sum_range_one,uc,se,Nat.reduceAdd]
  linear_combination W+tang (‖x i-pt z 4‖^2) (norm_sub_pos_iff.2 (n6 i)) (k0 i 0)+tang (‖x i-pt z 4‖^2) (norm_sub_pos_iff.2 (n7 i)) (k0 i 1)
lemma fin (F : Facts) {a b} (a0 : 0<a) (b0 : 0<b) (h : tot 0<b ∧ tot 1<a) : Claim (-a) ∧ ¬Claim b := by
  have q : quantity = EE (pt 0 6)-EE (pt 0 4) := by simp [quantity,EE,Mo,nl,List.range_succ,nuc,ZZ,pt,vec,nx,moved,nuclei]
  unfold Claim; rw [q,not_le]
  --> ⊢ -a ≤ EE (pt 0 6) - EE (pt 0 4) ∧ EE (pt 0 6) - EE (pt 0 4) < b
  by_cases ne : ∃ f, (Mo 0).IsState f
  --> ne : ∃ f, (Mo 0).IsState f
  · have u := bound F (z := 0) (by simp) ne
    --> u : EE (pt 0 6) - EE (pt 0 4) ≤ tot 0
    have l := bound F (z := 1) (by simp) ne
    --> l : EE (pt 1 6) - EE (pt 1 4) ≤ tot 1
    rw [show pt 1 6 = pt 0 4 by simp [pt,vec,nx],show pt 1 4 = pt 0 6 by simp [pt,vec,nx]] at l
    --> l : EE (pt 0 4) - EE (pt 0 6) ≤ tot 1
    constructor <;> linarith [h.1,h.2]
  --> ne : ¬∃ f, (Mo 0).IsState f
  · have e (R) : EE R = 0 := by
      have : {f | (Mo R).IsState f} = ∅ := Set.eq_empty_of_forall_notMem fun f h => ne ⟨f,h⟩
      simp [EE,Particles.groundEnergy,this]
    simp [e,a0.le,b0]
end
end
theorem main : Facts → Claim (-0.0857231) ∧ ¬Claim (0.0747366) :=
  fun F => fin F (by norm_num) (by norm_num) F.2.2.2.2.2.1
```
